# A floppy tetrahedral molecule: bounds proved in Lean

## Problem

I want a rigorous lower bound on the ground-state energy of a model of a floppy molecule: four particles in three dimensions, with the potential (r² − 1.5²)² for each pair. The kinetic energy is the sum of p²/2 over the particles, with ħ = 1, and no symmetry is imposed. The potential is least for a regular tetrahedron of side 1.5, in either of its two mirror forms. As that side grows from 0, the system changes from a quartic oscillator into a rigid rotor, and this case lies between the two, where neither limit is a good guide. The known value, from my own diffusion Monte Carlo calculation, is 13.722.

Please use the quantum-mechanical bootstrap, with the positivity of a matrix of higher moments of the positions and momenta. I want the tightest bound that this approach can give.

## Result

The exact value is 13.72200442279326018960532233442314561933293522847479137027196339274565081565941… The proved lower and upper bounds agree to 96 decimal places. The bounds differ by 2.9e-99 of the upper one. The known value quoted above is only approximate. The proof may go beyond the method asked for, which alone could give a much weaker bound.

## The claim in Lean 4

```lean
import Mathlib

open MeasureTheory

abbrev Space := EuclideanSpace ℝ (Fin 3)

/-- The number of particles. -/
abbrev particles : ℕ := 4

/-- The distance at which a pair's potential is least. -/
noncomputable def bondLength : ℝ := 1.5

noncomputable def kinetic {N : ℕ} (mass : Fin N → ℝ) (ψ : (Fin N → Space) → ℝ)
    (x : Fin N → Space) : ℝ :=
  ∑ i, ∑ k, fderiv ℝ ψ x (Pi.single i (EuclideanSpace.single k 1)) ^ 2 / (2 * mass i)

/-- Every state of `N` moving particles with potential energy `V` has energy at least `E`. -/
def EnergyAtLeast (N : ℕ) (mass : Fin N → ℝ) (V : (Fin N → Space) → ℝ) (E : ℝ) : Prop :=
  ∀ ψ : (Fin N → Space) → ℝ, ContDiff ℝ (⊤ : ℕ∞) ψ → HasCompactSupport ψ →
    E * ∫ x, ψ x ^ 2 ≤ ∫ x, (kinetic mass ψ x + V x * ψ x ^ 2)

/-- The sum of a function of distance over all pairs of particles. -/
noncomputable def pairSum {N : ℕ} (v : ℝ → ℝ) (x : Fin N → Space) : ℝ :=
  ∑ i, ∑ j ∈ Finset.Iio i, v ‖x i - x j‖

def Claim (bound : ℝ) : Prop :=
  EnergyAtLeast particles (fun _ => 1) (pairSum fun r => (r ^ 2 - bondLength ^ 2) ^ 2) bound
```

## Numerical facts

These assertions were checked in ball arithmetic. The proof assumes them, as the proposition `Facts` about exact real numbers, with their definitions in the namespace `Numerics`. A body of `...` stands for an array in the certificate.

```python
bits = 384
# The basis state (a, b, c, x, y, z) has angular momenta 2a, 2b, 2c in the three Jacobi vectors, coupled to zero,
# and x, y, z radial nodes. A state is given by its moments against these. Operators are scaled by 4 w², for frequency w.
bond = real(1.5)
wide = real(4.65125)
tight = real(12.5)
shift = real(-26.62)
second = real(20.76)
guess = real(13.722004422793260189605322…(105 characters))
assert 0 < wide and wide <= tight

def alpha(a: Nat, b: Nat, c: Nat, s: Nat, t: Nat) -> Real:
    def half(v: Real) -> Real:
        return v * (v - 1) / 2
    u = 4 * real(a) ** 2 - 1
    v = 4 * real(b) ** 2 - 1
    return (1 if t == 0 else half(real(b) + c - a) / v) if s == 0 else half(real(a) + c - b) / u if t == 0 else half(real(a) + b - c) * half(real(a) + b + c + 1) / (u * v)
def mix(a: Nat, b: Nat, c: Nat, d: Nat, g: Nat) -> Real:
    return 8 * sum(alpha(2 * a, 2 * b, 2 * c, s, t) * alpha(2 * a + 1 - 2 * s, 2 * b + 1 - 2 * t, 2 * c, u, v) if s + u == d and t + v == g else 0
                   for s in range(2) for t in range(2) for u in range(2) for v in range(2)) + (real(4) if d == 1 and g == 1 else 0)
@table(53, 117, 3, 3)
def radial(j: Nat, n: Nat, d: Nat, s: Nat) -> Real:
    m = 2 * real(n)
    k = 2 * real(n) + 4 * real(j) + 1
    return 1 if s == 0 else (2 * m if d == 0 else m + k + 2 if d == 1 else 2 * k) if s == 1 else m * (m - 2) if d == 0 else m * k if d == 1 else k * (k - 2)
def single(w: Real, j: Nat, n: Nat, s: Nat) -> Real:
    return (sum(4 * radial(j, n, 1, u) * radial(j, n + 1 - u, 1, v) if u + v == s else 0 for u in range(3) for v in range(3))
            - sum((w ** 3 + 16 * bond ** 2 * w) * radial(j, n, 1, u) if u + 1 == s else 0 for u in range(3))
            + (4 * w ** 2 * (w * (2 * real(n) + 2 * real(j) + 3 / 2) + 2 * (bond ** 2) ** 2) if s == 2 else 0))
# The reciprocal of a basis state's squared norm is inverse3(a, b, c) inverse1(a, x) inverse1(b, y) inverse1(c, z).
@table(53, 117)
def inverse1(j: Nat, n: Nat) -> Real:
    return 1 / prod((2 * real(k) + 2) * (2 * real(k) + 2 * real(2 * j) + 3) for k in range(n))
def inverse3(a: Nat, b: Nat, c: Nat) -> Real:
    def f(n: Nat, v: Real) -> Real:
        return prod((real(k) + 1) * (2 * real(k) + v) for k in range(n))
    def o(n: Nat) -> Real:
        return prod(2 * real(k) + 1 for k in range(n))
    p = a + b - c
    q = a + c - b
    r = b + c - a
    return 1 / (f(p, 1) * f(q, 1) * f(r, 1) * f(p + q + r, 3) / (o(p + q) * o(p + r) * o(q + r)))

# PART 1. Apart from one direction, every symmetric state has energy at least `second`.
# W = H - wide N - shift is a positive potential, so its moment matrix on a state and the low basis states is positive.
degree = 10
classes = 306
probes = 120
def member(a: Nat, b: Nat, c: Nat, x: Nat, y: Nat, z: Nat) -> Nat: ...
def rep(m: Nat, i: Nat) -> Nat: ...
def direction(m: Nat) -> Real: ...
assert shift < 9 / 2 * wide - 12 * bond ** 2 * (wide ** 2 / 16) - 6 * (wide ** 2 / 16) ** 2
def sortedKind(a: Nat, b: Nat, c: Nat, x: Nat, y: Nat, z: Nat) -> Nat:
    def same(m: Nat) -> Nat:
        return m if rep(m, 0) == a and rep(m, 1) == b and rep(m, 2) == c and rep(m, 3) == x and rep(m, 4) == y and rep(m, 5) == z else classes
    return same(member(a, b, c, x, y, z)) if a + b + c + x + y + z < degree and a <= b + c and b <= a + c and c <= a + b else classes
def kind(a: Nat, b: Nat, c: Nat, x: Nat, y: Nat, z: Nat) -> Nat:
    return ((sortedKind(a, b, c, x, y, z) if (c < b or c == b and z <= y) else sortedKind(a, c, b, x, z, y) if (c < a or c == a and z <= x) else sortedKind(c, a, b, z, x, y)) if (b < a or b == a and y <= x)
            else sortedKind(b, a, c, y, x, z) if (c < a or c == a and z <= x) else sortedKind(b, c, a, y, z, x) if (c < b or c == b and z <= y) else sortedKind(c, b, a, z, y, x))
def height(m: Nat) -> Nat:
    return rep(m, 0) + rep(m, 1) + rep(m, 2) + rep(m, 3) + rep(m, 4) + rep(m, 5)
assert all(kind(a, b, c, x, y, z) < classes or not (a + b + c + x + y + z < degree and a <= b + c and b <= a + c and c <= a + b)
           for a in range(degree) for b in range(degree) for c in range(degree) for x in range(degree) for y in range(degree) for z in range(degree))
@table(classes)
def mass(m: Nat) -> Real:
    return sum(inverse3(a, b, c) * inverse1(a, x) * inverse1(b, y) * inverse1(c, z) if kind(a, b, c, x, y, z) == m else 0
               for a in range(degree) for b in range(degree) for c in range(degree) for x in range(degree) for y in range(degree) for z in range(degree))
@table(degree, degree, degree, 3, 3)
def lowMix(a: Nat, b: Nat, c: Nat, d: Nat, g: Nat) -> Real:
    return mix(a, b, c, d, g)
@table(degree, degree, 5)
def lowSingle(j: Nat, n: Nat, s: Nat) -> Real:
    return single(wide, j, n, s)
def element(m: Nat, a: Nat, b: Nat, c: Nat, x: Nat, y: Nat, z: Nat) -> Real:
    def f(i: Nat, j: Nat, k: Nat, u: Nat, v: Nat, w: Nat) -> Real:
        return real(1) if kind(i, j, k, u, v, w) == m else 0
    return (sum(radial(b, y, g, t) * sum(lowMix(a, b, c, d, g) * sum(radial(a, x, d, s) * f(a + 1 - d, b + 1 - g, c, x + d - s, y + g - t, z) for s in range(3)) for d in range(3)) for g in range(3) for t in range(3))
            + sum(radial(c, z, g, t) * sum(lowMix(a, c, b, d, g) * sum(radial(a, x, d, s) * f(a + 1 - d, b, c + 1 - g, x + d - s, y, z + g - t) for s in range(3)) for d in range(3)) for g in range(3) for t in range(3))
            + sum(radial(c, z, g, t) * sum(lowMix(b, c, a, d, g) * sum(radial(b, y, d, s) * f(a, b + 1 - d, c + 1 - g, x, y + d - s, z + g - t) for s in range(3)) for d in range(3)) for g in range(3) for t in range(3))
            + sum(lowSingle(a, x, s) * f(a, b, c, x + 2 - s, y, z) for s in range(5))
            + sum(lowSingle(b, y, s) * f(a, b, c, x, y + 2 - s, z) for s in range(5))
            + sum(lowSingle(c, z, s) * f(a, b, c, x, y, z + 2 - s) for s in range(5)))
def moment(t: Nat, m: Nat) -> Real:
    return mass(t) * (element(m, rep(t, 0), rep(t, 1), rep(t, 2), rep(t, 3), rep(t, 4), rep(t, 5)) / (4 * wide ** 2) - (2 * wide * height(t) + shift if t == m else 0))
# Gaussian elimination. The sum over earlier rows is in base 7 only so that the checker doesn't start threads for it.
@table(probes, classes)
def schur(t: Nat, m: Nat) -> Real:
    return moment(t, m) - sum(
        schur(7 * (7 * (7 * a + b) + c) + d, t) * schur(7 * (7 * (7 * a + b) + c) + d, m) / schur(7 * (7 * (7 * a + b) + c) + d, 7 * (7 * (7 * a + b) + c) + d)
        if 7 * (7 * (7 * a + b) + c) + d < t else 0 for a in range(7) for b in range(7) for c in range(7) for d in range(7))
assert probes <= classes and all(height(t) + 2 < degree and 0 < schur(t, t) and t <= 2401 for t in range(probes))
@table(classes, probes)
def scaled(m: Nat, t: Nat) -> Real:
    return schur(t, m) / schur(t, t)
assert psd(classes, lambda i, j: sum(schur(t, i) * scaled(j, t) for t in range(probes)) + direction(i) * direction(j)
           + (mass(i) * (2 * wide * height(i) + shift - second) if i == j else 0))
assert second < 2 * wide * degree + shift

# PART 2. Unpacks the trial state. The proof uses nothing about this part.

def owner(k: Nat) -> Nat: ...
def span(i: Nat, b: Nat) -> Nat: ...
def spot(k: Nat) -> Nat: ...
def labels(b: Nat) -> Nat: ...
def link(k: Nat) -> Nat: ...
def share0(k: Nat) -> Nat: ...
def share1(k: Nat) -> Nat: ...
def share2(k: Nat) -> Nat: ...
def bulk(k: Nat) -> Nat: ...
def triple(k: Nat) -> Nat: ...
def lone(k: Nat) -> Nat: ...
def damping(k: Nat) -> Nat: ...
def exponent1(k: Nat) -> Nat: ...
def exponent3(b: Nat) -> Nat: ...
def coreStart(b: Nat) -> Nat: ...
def coreByte(k: Nat, i: Nat) -> Nat: ...
def edgeStart(b: Nat) -> Nat: ...
def edgeByte(k: Nat, i: Nat) -> Nat: ...
def tet(m: Nat) -> Nat:
    return m * (m + 1) * (m + 2) // 6
def graded(x: Nat, y: Nat, z: Nat) -> Nat:
    return tet(x + y + z) + (y + z) * (y + z + 1) // 2 + z
def lead(n: Nat, x: Nat, y: Nat, z: Nat) -> Nat:
    return z if 4 <= n % 8 else x if n % 2 == 0 else y
def last(n: Nat, x: Nat, y: Nat, z: Nat) -> Nat:
    return z if n % 8 < 2 else y if n % 2 == 0 else x
def blend(r: Nat, v0: Nat, v1: Nat, v2: Nat) -> Nat:
    r0 = r % 268435456
    r2 = r // 68719476736
    r1 = (268435456 - (r0 + r2)) % 536870912
    return (r0 * v0 + r1 * v1 + r2 * v2)
def flatMean(r: Nat, t: Nat, v00: Nat, v01: Nat, v02: Nat, v10: Nat, v11: Nat, v12: Nat, v20: Nat, v21: Nat, v22: Nat) -> Nat:
    r0 = r % 268435456
    r2 = r // 68719476736
    r1 = (268435456 - (r0 + r2)) % 536870912
    t0 = t % 268435456
    t2 = t // 68719476736
    t1 = (268435456 - (t0 + t2)) % 536870912
    lo = (t0 * ((r0 * (v00 % 4294967296) + r1 * (v10 % 4294967296) + r2 * (v20 % 4294967296)) // 33554432) + t1 * ((r0 * (v01 % 4294967296) + r1 * (v11 % 4294967296) + r2 * (v21 % 4294967296)) // 33554432) + t2 * ((r0 * (v02 % 4294967296) + r1 * (v12 % 4294967296) + r2 * (v22 % 4294967296)) // 33554432)) // 2147483648
    hi = (t0 * ((r0 * (v00 // 4294967296) + r1 * (v10 // 4294967296) + r2 * (v20 // 4294967296)) // 33554432) + t1 * ((r0 * (v01 // 4294967296) + r1 * (v11 // 4294967296) + r2 * (v21 // 4294967296)) // 33554432) + t2 * ((r0 * (v02 // 4294967296) + r1 * (v12 // 4294967296) + r2 * (v22 // 4294967296)) // 33554432)) // 2147483648
    return lo + hi * 4294967296
def sideMean(r: Nat, t: Nat, u: Nat, a0: Nat, a1: Nat, a2: Nat, b0: Nat, b1: Nat, b2: Nat) -> Nat:
    r0 = r % 268435456
    r2 = r // 68719476736
    r1 = (268435456 - (r0 + r2)) % 536870912
    t0 = t % 268435456
    t2 = t // 68719476736
    t1 = (268435456 - (t0 + t2)) % 536870912
    u0 = u % 268435456
    u2 = u // 68719476736
    u1 = (268435456 - (u0 + u2)) % 536870912
    s0 = (r0 * (a0 % 4294967296) + r1 * (a1 % 4294967296) + r2 * (a2 % 4294967296)) // 33554432
    s1 = (r0 * (a0 // 4294967296) + r1 * (a1 // 4294967296) + r2 * (a2 // 4294967296)) // 33554432
    s2 = (r0 * (b0 % 4294967296) + r1 * (b1 % 4294967296) + r2 * (b2 % 4294967296)) // 33554432
    s3 = (r0 * (b0 // 4294967296) + r1 * (b1 // 4294967296) + r2 * (b2 // 4294967296)) // 33554432
    return (t0 * s2 + t1 * s1 + t2 * s0) // 2147483648 + (u0 * s3 + u1 * s2 + u2 * s1) // 2147483648 * 4294967296
def middleMean(r: Nat, t: Nat, u: Nat, a0: Nat, a1: Nat, a2: Nat, b0: Nat, b1: Nat, b2: Nat, c0: Nat, c1: Nat, c2: Nat) -> Nat:
    r0 = r % 268435456
    r2 = r // 68719476736
    r1 = (268435456 - (r0 + r2)) % 536870912
    t0 = t % 268435456
    t2 = t // 68719476736
    t1 = (268435456 - (t0 + t2)) % 536870912
    u0 = u % 268435456
    u2 = u // 68719476736
    u1 = (268435456 - (u0 + u2)) % 536870912
    s0 = (r0 * (a0 // 4294967296) + r1 * (a1 // 4294967296) + r2 * (a2 // 4294967296)) // 33554432
    s1 = (r0 * (b0 % 4294967296) + r1 * (b1 % 4294967296) + r2 * (b2 % 4294967296)) // 33554432
    s2 = (r0 * (b0 // 4294967296) + r1 * (b1 // 4294967296) + r2 * (b2 // 4294967296)) // 33554432
    s3 = (r0 * (c0 % 4294967296) + r1 * (c1 % 4294967296) + r2 * (c2 % 4294967296)) // 33554432
    return (t0 * s2 + t1 * s1 + t2 * s0) // 2147483648 + (u0 * s3 + u1 * s2 + u2 * s1) // 2147483648 * 4294967296
def flatCorner(n: Nat, x: Nat, y: Nat, w: Nat) -> Nat:
    m = n // 8 % 256
    p = (m + 2 - (x if n % 8 == 0 else y)) % 256
    l = (m + 4 - (x + y)) % 256
    o = (n % 4294967296 // 2048 * 256 + p * (p + 2) * (2 * p - 1) // 24 + l * l // 4 + w) % 268435456
    return o * 68719476736 + p * p // 4 * 524288 + p // 2 * 2048 + l * 8 + min(l - 2 * w, 7) if n % 8 < 2 else 0
def sideCorner(n: Nat, x: Nat, y: Nat, w: Nat, i: Nat, g: Nat) -> Nat:
    m = n // 8 % 256
    h = w % 256 + g % 4 // 2
    p = (m + (0 if i == n % 8 else 2) - (x if n % 8 == 0 else y)) % 256
    l = (m + 2 - (x + y)) % 256
    o = (n % 4294967296 // 2048 * 256 + p * (p + 2) * (2 * p - 1) // 24 + l * l // 4 + h + 1) % 268435456
    return o * 68719476736 + (0 if i == n % 8 else p * p // 4 * 524288 + p // 2 * 2048) + l * 8 + min(l + 2 - 2 * h, 7) if n % 8 < 2 else 0
def lineCorner(n: Nat, x: Nat, y: Nat, z: Nat, i: Nat) -> Nat:
    m = n // 8 % 256
    k = last(n, x, y, z) % 256
    f = 1 if lead(n, 0, 1, 2) == i else 0
    g = 1 if last(n, 0, 1, 2) == i else 0
    room = m + 2 - (x + y + z)
    p = (m + 2 * f - lead(n, x, y, z)) % 256
    l = (room + k - 2 * g) % 256
    o = (2 * (n % 4294967296 // 2048 * 256 + p * (p + 2) * (2 * p - 1) // 24 + l * l // 4) + k + 4 - 2 * g) % 536870912
    q = f * p * p // 4
    return o * 34359738368 + min(room, 3) + (524300 if g == 1 else (2 + q + l // 2) * 8 + (1 + l + 2 * q - f * p // 2) * 524288)
def wordAt(s: Nat, x: Nat, y: Nat, w: Nat) -> Nat:
    p = (s % 256 - x) % 256
    l = (p - y) % 256
    return s // 256 * 256 + p * (p + 2) * (2 * p - 1) // 24 + l * l // 4 + w if 2 * w < l else 4294967296
def plus(a: Nat, b: Nat) -> Nat:
    return a + b
def gather0(total: Nat, s: Nat, t: Nat, n0: Nat, n1: Nat, n2: Nat, v0: Nat, v1: Nat, v2: Nat) -> Nat:
    c0 = (n0 // 4294967296 * (s % 1048576) // 256 * (t // 1 % 1048576) + 134217728) // 268435456
    c1 = (n1 // 4294967296 * (s % 1048576) // 256 * (t // 1048576 % 1048576) + 134217728) // 268435456
    c2 = (n2 // 4294967296 * (s % 1048576) // 256 * (t // 1099511627776 % 1048576) + 134217728) // 268435456
    return total + c0 * (v0 % 4294967296) + c1 * (v1 % 4294967296) + c2 * (v2 % 4294967296) + (c0 + c1 + c2) // 2 - (c0 + c1 + c2) * 2147483648
def gather1(total: Nat, s: Nat, t: Nat, n0: Nat, n1: Nat, n2: Nat, v0: Nat, v1: Nat, v2: Nat) -> Nat:
    c0 = (n0 // 4294967296 * (s % 1048576) // 256 * (t // 1 % 1048576) + 134217728) // 268435456
    c1 = (n1 // 4294967296 * (s % 1048576) // 256 * (t // 1048576 % 1048576) + 134217728) // 268435456
    c2 = (n2 // 4294967296 * (s % 1048576) // 256 * (t // 1099511627776 % 1048576) + 134217728) // 268435456
    return total + c0 * (v0 // 4294967296) + c1 * (v1 // 4294967296) + c2 * (v2 // 4294967296) + (c0 + c1 + c2) // 2 - (c0 + c1 + c2) * 2147483648
def five(total: Nat, i: Nat, v0: Nat, v1: Nat, v2: Nat, v3: Nat, v4: Nat) -> Nat:
    p = lone(3 * i)
    q = lone(3 * i + 1)
    r = lone(3 * i + 2)
    return total + 1441151880758558720 + p % 4294967296 * v0 + p // 4294967296 * v1 + q % 4294967296 * v2 + q // 4294967296 * v3 + r % 4294967296 * v4 - (134217728 * (v0 + v1 + v2 + v3 + v4) + r // 4294967296 * 2147483648)
def advance(v: Nat, old: Nat, total: Nat, rest: Nat, up: Nat, down: Nat, deg: Nat, step: Nat, mu: Nat) -> Nat:
    r = total // 65536 + rest * up // down
    rate = damping(deg) * step // 1048576
    return min(4294967295, (v * (mu + 16777216) + 8388608 + (87960930222080 - r) * rate - (old * mu + (r - 87960930222080) * rate)) // 16777216)
def exactly(r: Nat, u: Nat, v: Nat, w: Nat, mid: Nat) -> Nat:
    a = r % 1048576
    b = r // 1048576 % 1048576
    c = r // 1099511627776
    return a * u + b * v + c * w + (1048576 - (a + b + c)) * mid
def lower(r: Nat, u: Nat, v: Nat, w: Nat) -> Nat:
    return exactly(r, u % 16777216, v % 16777216, w % 16777216, 0)
def upper(r: Nat, u: Nat, v: Nat, w: Nat, carry: Nat) -> Nat:
    return exactly(r, u // 16777216, v // 16777216, w // 16777216, 134217728) + carry // 16777216
def column(total: Nat, lo: Nat, hi: Nat, a: Nat, b: Nat, c: Nat) -> Nat:
    return total + lo % 16777216 * a + hi % 16777216 * b + hi // 16777216 * c
def cellAt(n: Nat, x: Nat, y: Nat, z: Nat) -> Nat:
    f = lead(n, x, y, z)
    k = last(n, x, y, z)
    return 2 * wordAt(n % 4294967296 // 8, f, x + y + z - f - k, k // 2) + k % 2
def join(a: Nat, b: Nat) -> Nat:
    return a + b * 4294967296
def twice(w: Nat, a: Nat, b: Nat) -> Nat:
    return 2 * w + a + b
def key(j: Nat, n: Nat) -> Nat:
    return j % 256 * 256 + n
def level(j: Nat, x: Nat, y: Nat, z: Nat) -> Nat:
    return j // 16777216 + x + y + z

@table(400)
def bit(i: Nat) -> Real:
    return real(2) ** i
def lowBits(v: Real, i: Nat, n: Nat) -> Nat:
    return n if i == 0 else lowBits(v - bit(i - 1), i - 1, (2 * n + 1) % 281474976710656) if bit(i - 1) < v else lowBits(v, i - 1, 2 * n % 281474976710656)
@table(8262, 31)
def coupling(b: Nat, k: Nat) -> Real:
    def j(i: Nat) -> Nat:
        return labels(b) // 256 ** i % 256
    c = link(27 * b + min(k, 26)) // 8
    return ((mix(j(k // 18), j(min(k // 9 + 1, 2)), j(2 - k // 9), k // 3 % 3, k % 3) * real(2) ** exponent3(c) / real(2) ** exponent3(b) / tight ** 2 / bit(20) if c < 8262 else 0) if k < 27
            else 1 / tight ** 2 / bit(18) if k == 27 else (tight / 4 + 4 * bond ** 2 / tight) / bit(29) if k == 28 else tight / bit(31) if k == 29 else (4.5 * tight + 6 * bond ** 4 - guess) / bit(40))
@table(223074)
def strength(k: Nat) -> Nat:
    return lowBits(coupling(k // 27, k % 27) * bit(52) + pi / 6, 32, 0)
def edgeBit(k: Nat, i: Nat) -> Nat:
    v = edgeByte(k, (i - 11) // 8) // 2 ** ((i - 11) % 8) if 12 <= i and i < 147 else 0
    return (v + edgeByte(k, 0) + (1 if i == 147 else 0)) % 2
def edgeWord(k: Nat, which: Nat) -> Nat:
    return sum(edgeBit(k, 96 + i) * 2 ** i for i in range(52)) if which == 0 else sum(edgeBit(k, 48 * (which - 1) + i) * 2 ** i for i in range(48))
def redo0(b: Nat, x: Nat, y: Nat, z: Nat, which: Nat) -> Nat:
    return edgeWord(edgeStart(b) + graded(x, y, z) - tet(45 - labels(b) // 16777216), which)
@table(4815360)
def rest0(k: Nat) -> Nat:
    b = owner(plus(4874968, k // 1536))
    s = span(70, b)
    q = spot(k // 6 - (s - s % 256))
    l = q // 256 % 256
    x = s % 256 - q // 65536
    y = q // 65536 - l
    z = twice(q % 256, k % 2, 0)
    return (redo0(b, x, y, z, k // 2 % 3) if 45 <= labels(b) // 16777216 + x + y + z else (2251799813685248 if k // 2 % 3 == 0 else 0)) if q // 65536 <= s % 256 and z < l else (2251799813685248 if k // 2 % 3 == 0 else 0)
def long0(b: Nat, x: Nat, y: Nat, z: Nat, which: Nat) -> Nat:
    k = wordAt(span(70, b), x, y, z // 2)
    return rest0(k * 6 + 2 * which + z % 2) if k < 4294967296 else 2251799813685248 if which == 0 else 0
def step0(b: Nat, x: Nat, y: Nat, z: Nat, l: Nat) -> Nat:
    w = z // 2
    j = labels(b)
    i0 = key(j, x)
    i1 = key(j // 256, y)
    i2 = key(j // 65536, z)
    deg = level(j, x, y, z)
    sum0 = 4611686018427387904
    sum1 = 4611686018427387904
    own = 9223372039002259456
    old = 9223372039002259456
    new0 = advance(own % 4294967296, old % 4294967296, sum0, long0(b, x, y, plus(z, 0), 0), 1, 128, plus(deg, 0), 1048576, 0)
    new1 = advance(own // 4294967296, old // 4294967296, sum1, long0(b, x, y, plus(z, 1), 0), 1, 128, plus(deg, 1), 1048576, 0)
    return join(new0, new1 if z < l - 1 else 2147483648)
@table(707072)
def x0(k: Nat) -> Nat:
    b = owner(plus(0, k // 256))
    s = span(0, b)
    q = spot(k // 1 - (s - s % 256))
    l = q // 256 % 256
    x = s % 256 - q // 65536
    y = q // 65536 - l
    z = twice(q % 256, k % 1, 0)
    return (step0(b, x, y, z, l) if 44 <= level(labels(b), x, y, z) else 9223372039002259456) if q // 65536 <= s % 256 and z < l else 9223372039002259456
def word0(s: Nat, x: Nat, y: Nat, w: Nat) -> Nat:
    return x0(min(wordAt(s, x, y, w), 707071))
def cell0(n: Nat, x: Nat, y: Nat, z: Nat) -> Nat:
    k = cellAt(n, x, y, z)
    v = x0(min(k // 2, 707071))
    return v % 4294967296 if k % 2 == 0 else v // 4294967296
@table(223074)
def near0(k: Nat) -> Nat:
    return strength(k) * 4294967296 + span(0, link(k) // 8) * 8 + link(k) % 8
def odd0(n: Nat, x: Nat, y: Nat, z: Nat, i: Nat, j: Nat, r: Nat, t: Nat) -> Nat:
    def line(v: Nat, w: Nat) -> Nat:
        return blend(r, cell0(n, x, v, w), cell0(n, x - i, v - (1 - i), w), cell0(n, x - i - i, v - (1 - i) - (1 - i), w)) // 33554432
    return blend(t, line(y, z), line(y - j, z - (1 - j)), line(y - j - j, z - (1 - j) - (1 - j))) // 2147483648
def across0(n: Nat, x: Nat, y: Nat, w: Nat, r: Nat, t: Nat) -> Nat:
    e = flatCorner(n, x, y, w)
    room = e % 8
    l = e // 8 % 256
    q = e // 524288 % 131072
    k = (l - 1) // 2
    o2 = e // 68719476736
    o1 = o2 - l // 2 - q
    o0 = o1 - k - (q - e // 2048 % 256)
    v00 = x0(o0 - (l - 3)) if 4 < room else 9223372039002259456
    v01 = x0(o0 - (l - 2) // 2) if 3 < room else 9223372039002259456
    v02 = x0(o0) if 2 < room else 9223372039002259456
    v10 = x0(o1 - (l - 2)) if 3 < room else 9223372039002259456
    v11 = x0(o1 - k) if 2 < room else 9223372039002259456
    v12 = x0(o1) if 1 < room else 9223372039002259456
    v20 = x0(o2 - (l - 1)) if 2 < room else 9223372039002259456
    v21 = x0(o2 - l // 2) if 1 < room else 9223372039002259456
    v22 = x0(o2) if 0 < room else 9223372039002259456
    return (flatMean(r if n % 8 == 0 else t, t if n % 8 == 0 else r, v00, v01, v02, v10, v11, v12, v20, v21, v22) if n % 8 < 2
            else join(odd0(n, x, y, twice(w, 0, 0), 1, 1, r, t), odd0(n, x, y, twice(w, 0, 1), 1, 1, r, t)))
def along0(n: Nat, x: Nat, y: Nat, w: Nat, i: Nat, g: Nat, r: Nat, t: Nat, u: Nat) -> Nat:
    e = sideCorner(n, x, y, w, i, g)
    room = e % 8
    l = e // 8 % 256
    q = e // 524288 % 131072
    k = (l - 1) // 2
    o2 = e // 68719476736
    o1 = o2 - l // 2 - q
    o0 = o1 - k - (q - e // 2048 % 256)
    a0 = x0(o0 - 2) if 2 < room else 9223372039002259456
    b0 = x0(o0 - 1) if 4 < room else 9223372039002259456
    a1 = x0(o1 - 2) if 1 < room else 9223372039002259456
    b1 = x0(o1 - 1) if 3 < room else 9223372039002259456
    a2 = x0(o2 - 2) if 0 < room else 9223372039002259456
    b2 = x0(o2 - 1) if 2 < room else 9223372039002259456
    return (join(odd0(n, x, y, twice(w, g, 0), i, 0, r, t), odd0(n, x, y, twice(w, g, 1), i, 0, r, u)) if 2 <= n % 8
            else middleMean(r, t, u, a0, a1, a2, b0, b1, b2, x0(o0) if 6 < room else 9223372039002259456, x0(o1) if 5 < room else 9223372039002259456, x0(o2) if 4 < room else 9223372039002259456) if g == 1
            else sideMean(r, t, u, a0, a1, a2, b0, b1, b2))
def step1(b: Nat, x: Nat, y: Nat, z: Nat, l: Nat) -> Nat:
    w = z // 2
    j = labels(b)
    i0 = key(j, x)
    i1 = key(j // 256, y)
    i2 = key(j // 65536, z)
    deg = level(j, x, y, z)
    i3 = plus(i2, 1)
    xx = plus(x, 1)
    yy = plus(y, 1)
    xxx = plus(x, 2)
    yyy = plus(y, 2)
    k = 27 * b + 26
    s0 = bulk(i0)
    r00 = share0(i0)
    r01 = share1(i0)
    r02 = share2(i0)
    s1 = bulk(i1)
    r10 = share0(i1)
    r11 = share1(i1)
    r12 = share2(i1)
    s2 = bulk(i2)
    r20 = share0(i2)
    r21 = share1(i2)
    r22 = share2(i2)
    s3 = bulk(i3)
    r30 = share0(i3)
    r31 = share1(i3)
    r32 = share2(i3)
    n0 = near0(k - 26)
    v0 = across0(n0, x, y, w, r00, r10)
    n1 = near0(k - 25)
    v1 = across0(n1, x, yy, w, r00, r11)
    n2 = near0(k - 24)
    v2 = across0(n2, x, yyy, w, r00, r12)
    u0_2 = gather0(4611686018427387904, s0 // 1, s1, n0, n1, n2, v0, v1, v2)
    u1_2 = gather1(4611686018427387904, s0 // 1, s1, n0, n1, n2, v0, v1, v2)
    n3 = near0(k - 23)
    v3 = across0(n3, xx, y, w, r01, r10)
    n4 = near0(k - 22)
    v4 = across0(n4, xx, yy, w, r01, r11)
    n5 = near0(k - 21)
    v5 = across0(n5, xx, yyy, w, r01, r12)
    u0_5 = gather0(u0_2, s0 // 1048576, s1, n3, n4, n5, v3, v4, v5)
    u1_5 = gather1(u1_2, s0 // 1048576, s1, n3, n4, n5, v3, v4, v5)
    n6 = near0(k - 20)
    v6 = across0(n6, xxx, y, w, r02, r10)
    n7 = near0(k - 19)
    v7 = across0(n7, xxx, yy, w, r02, r11)
    n8 = near0(k - 18)
    v8 = across0(n8, xxx, yyy, w, r02, r12)
    u0_8 = gather0(u0_5, s0 // 1099511627776, s1, n6, n7, n8, v6, v7, v8)
    u1_8 = gather1(u1_5, s0 // 1099511627776, s1, n6, n7, n8, v6, v7, v8)
    n9 = near0(k - 17)
    v9 = along0(n9, x, y, w, 1, 0, r00, r20, r30)
    n10 = near0(k - 16)
    v10 = along0(n10, x, y, w, 1, 1, r00, r21, r31)
    n11 = near0(k - 15)
    v11 = along0(n11, x, y, w, 1, 2, r00, r22, r32)
    u0_11 = gather0(u0_8, s0 // 1, s2, n9, n10, n11, v9, v10, v11)
    u1_11 = gather1(u1_8, s0 // 1, s3, n9, n10, n11, v9, v10, v11)
    n12 = near0(k - 14)
    v12 = along0(n12, xx, y, w, 1, 0, r01, r20, r30)
    n13 = near0(k - 13)
    v13 = along0(n13, xx, y, w, 1, 1, r01, r21, r31)
    n14 = near0(k - 12)
    v14 = along0(n14, xx, y, w, 1, 2, r01, r22, r32)
    u0_14 = gather0(u0_11, s0 // 1048576, s2, n12, n13, n14, v12, v13, v14)
    u1_14 = gather1(u1_11, s0 // 1048576, s3, n12, n13, n14, v12, v13, v14)
    n15 = near0(k - 11)
    v15 = along0(n15, xxx, y, w, 1, 0, r02, r20, r30)
    n16 = near0(k - 10)
    v16 = along0(n16, xxx, y, w, 1, 1, r02, r21, r31)
    n17 = near0(k - 9)
    v17 = along0(n17, xxx, y, w, 1, 2, r02, r22, r32)
    u0_17 = gather0(u0_14, s0 // 1099511627776, s2, n15, n16, n17, v15, v16, v17)
    u1_17 = gather1(u1_14, s0 // 1099511627776, s3, n15, n16, n17, v15, v16, v17)
    n18 = near0(k - 8)
    v18 = along0(n18, x, y, w, 0, 0, r10, r20, r30)
    n19 = near0(k - 7)
    v19 = along0(n19, x, y, w, 0, 1, r10, r21, r31)
    n20 = near0(k - 6)
    v20 = along0(n20, x, y, w, 0, 2, r10, r22, r32)
    u0_20 = gather0(u0_17, s1 // 1, s2, n18, n19, n20, v18, v19, v20)
    u1_20 = gather1(u1_17, s1 // 1, s3, n18, n19, n20, v18, v19, v20)
    n21 = near0(k - 5)
    v21 = along0(n21, x, yy, w, 0, 0, r11, r20, r30)
    n22 = near0(k - 4)
    v22 = along0(n22, x, yy, w, 0, 1, r11, r21, r31)
    n23 = near0(k - 3)
    v23 = along0(n23, x, yy, w, 0, 2, r11, r22, r32)
    u0_23 = gather0(u0_20, s1 // 1048576, s2, n21, n22, n23, v21, v22, v23)
    u1_23 = gather1(u1_20, s1 // 1048576, s3, n21, n22, n23, v21, v22, v23)
    n24 = near0(k - 2)
    v24 = along0(n24, x, yyy, w, 0, 0, r12, r20, r30)
    n25 = near0(k - 1)
    v25 = along0(n25, x, yyy, w, 0, 1, r12, r21, r31)
    n26 = near0(k - 0)
    v26 = along0(n26, x, yyy, w, 0, 2, r12, r22, r32)
    u0_26 = gather0(u0_23, s1 // 1099511627776, s2, n24, n25, n26, v24, v25, v26)
    u1_26 = gather1(u1_23, s1 // 1099511627776, s3, n24, n25, n26, v24, v25, v26)
    s = n4 % 4294967296 // 8
    own = word0(s, x, y, w)
    f0 = word0(s, xxx, y, w)
    f1 = word0(s, xx, y, w)
    f2 = word0(s, x - 1, y, w)
    f3 = word0(s, x - 2, y, w)
    f4 = word0(s, x, yyy, w)
    f5 = word0(s, x, yy, w)
    f6 = word0(s, x, y - 1, w)
    f7 = word0(s, x, y - 2, w)
    f8 = word0(s, x, y, plus(w, 1))
    f9 = word0(s, x, y, w - 1)
    sum0 = five(five(five(u0_26, i0, f0 % 4294967296, f1 % 4294967296, own % 4294967296, f2 % 4294967296, f3 % 4294967296), i1, f4 % 4294967296, f5 % 4294967296, own % 4294967296, f6 % 4294967296, f7 % 4294967296), i2, f8 % 4294967296, own // 4294967296, own % 4294967296, f9 // 4294967296, f9 % 4294967296)
    sum1 = five(five(five(u1_26, i0, f0 // 4294967296, f1 // 4294967296, own // 4294967296, f2 // 4294967296, f3 // 4294967296), i1, f4 // 4294967296, f5 // 4294967296, own // 4294967296, f6 // 4294967296, f7 // 4294967296), i3, f8 // 4294967296, f8 % 4294967296, own // 4294967296, own % 4294967296, f9 // 4294967296)
    old = 9223372039002259456
    new0 = advance(own % 4294967296, old % 4294967296, sum0, long0(b, x, y, plus(z, 0), 0), 1, 128, plus(deg, 0), 1229075, 2887992)
    new1 = advance(own // 4294967296, old // 4294967296, sum1, long0(b, x, y, plus(z, 1), 0), 1, 128, plus(deg, 1), 1229075, 2887992)
    return join(new0, new1 if z < l - 1 else 2147483648)
# Left out here: 1819 repetitive lines, which define x1, word1, cell1, near1, odd1, across1, along1, step2, x2, word2, cell2, near2 and more.

@table(1057536)
def limb1(k: Nat) -> Nat:
    b = k // 128
    i = k // 4 % 32
    v = coupling(b, i) * bit(175) if i < 31 else bit(161) + bit(125) + 20 - sum(coupling(b, j) * (3 if j == 27 or j == 28 else 1) for j in range(31)) * bit(174)
    return 0 if span(71, b) % 256 == 0 else lowBits((v + pi / 6) / bit(k % 4 * 48), 162 - k % 4 * 48, 0)

def line1(n: Nat, x: Nat, y: Nat, z: Nat, i: Nat, r: Nat) -> Nat:
    e = lineCorner(n, x, y, z, i)
    k0 = e // 34359738368 - e // 262144 % 65536
    v0 = x11(k0 // 2) if 2 < e % 4 else 9223372039002259456
    k1 = e // 34359738368 - e // 4 % 65536
    v1 = x11(k1 // 2) if 1 < e % 4 else 9223372039002259456
    k2 = e // 34359738368 - 4
    v2 = x11(k2 // 2) if 0 < e % 4 else 9223372039002259456
    return exactly(r, v0 % 4294967296 if k0 % 2 == 0 else v0 // 4294967296, v1 % 4294967296 if k1 % 2 == 0 else v1 // 4294967296, v2 % 4294967296 if k2 % 2 == 0 else v2 // 4294967296, 2147483648)
def redo1(b: Nat, x: Nat, y: Nat, z: Nat, which: Nat) -> Nat:
    j = labels(b)
    i0 = key(j, x)
    i1 = key(j // 256, y)
    i2 = key(j // 65536, z)
    deg = level(j, x, y, z)
    k = 128 * (b + 1)
    r00 = triple(3 * i0 + 0)
    r01 = triple(3 * i0 + 1)
    r02 = triple(3 * i0 + 2)
    r10 = triple(3 * i1 + 0)
    r11 = triple(3 * i1 + 1)
    r12 = triple(3 * i1 + 2)
    r20 = triple(3 * i2 + 0)
    r21 = triple(3 * i2 + 1)
    r22 = triple(3 * i2 + 2)
    n0 = near11(27 * b + 0)
    l0_0 = line1(n0, x, y, z, 0, r00)
    l0_1 = line1(n0, x, y - 1, z, 0, r00)
    l0_2 = line1(n0, x, y - 2, z, 0, r00)
    lo0 = lower(r10, l0_0, l0_1, l0_2)
    hi0 = upper(r10, l0_0, l0_1, l0_2, lo0)
    a0_0 = limb1(k - 128)
    a0_1 = limb1(k - 127)
    a0_2 = limb1(k - 126)
    a0_3 = limb1(k - 125)
    c0_3 = column(0, lo0, hi0, a0_1 % 16777216, a0_0 // 16777216, a0_0 % 16777216)
    c0_4 = colum… (the rest is unrolled code or a table)
# Left out here: 11521 repetitive lines, which define rest1, long1, step12, x12, word12, cell12, near12, odd12, across12, along12, step13, x13 and more.

@table(3524)
def binary(k: Nat) -> Real:
    return real(2) ** k / real(2) ** 336
def signed(v: Nat) -> Real:
    return real(v - 2147483648) if 2147483648 <= v else -real(2147483648 - v)
def coreValue(k: Nat) -> Real:
    v = (sum(real(coreByte(k, i)) * real(256) ** i for i in range(24)) - coreByte(k, 0) % 2) * 4
    return v if coreByte(k, 0) % 2 == 0 else -v
def total0(b: Nat, x: Nat, y: Nat, z: Nat, e: Nat) -> Real:
    return coreValue(coreStart(b) + graded(x, y, z)) * binary(e) if labels(b) // 16777216 + x + y + z < 45 else 0
def total1(b: Nat, x: Nat, y: Nat, z: Nat, e: Nat) -> Real:
    v = cell11(span(11, b) * 8, x, y, z)
    return total0(b, x, y, z, e) if v == 2147483648 else total0(b, x, y, z, e) + signed(v) * binary(e + 105)
def total2(b: Nat, x: Nat, y: Nat, z: Nat, e: Nat) -> Real:
    v = cell24(span(24, b) * 8, x, y, z)
    return total1(b, x, y, z, e) if v == 2147483648 else total1(b, x, y, z, e) + signed(v) * binary(e + 83)
def total3(b: Nat, x: Nat, y: Nat, z: Nat, e: Nat) -> Real:
    v = cell36(span(36, b) * 8, x, y, z)
    return total2(b, x, y, z, e) if v == 2147483648 else total2(b, x, y, z, e) + signed(v) * binary(e + 61)
def total4(b: Nat, x: Nat, y: Nat, z: Nat, e: Nat) -> Real:
    v = cell48(span(48, b) * 8, x, y, z)
    return total3(b, x, y, z, e) if v == 2147483648 else total3(b, x, y, z, e) + signed(v) * binary(e + 41)
def total5(b: Nat, x: Nat, y: Nat, z: Nat, e: Nat) -> Real:
    v = cell60(span(60, b) * 8, x, y, z)
    return total4(b, x, y, z, e) if v == 2147483648 else total4(b, x, y, z, e) + signed(v) * binary(e + 20)
def total6(b: Nat, x: Nat, y: Nat, z: Nat, e: Nat) -> Real:
    v = cell69(span(69, b) * 8, x, y, z)
    return total5(b, x, y, z, e) if v == 2147483648 else total5(b, x, y, z, e) + signed(v) * binary(e + 0)
def rebuilt(b: Nat, x: Nat, y: Nat, z: Nat) -> Real:
    j = labels(b)
    i0 = key(j, x)
    i1 = key(j // 256, y)
    i2 = key(j // 65536, z)
    deg = level(j, x, y, z)
    return total6(b, x, y, z, exponent1(i0) + exponent1(i1) + exponent1(i2) + exponent3(b))
def entry(k: Nat) -> Real:
    b = owner(plus(4614681, k // 512))
    s = span(69, b)
    q = spot(k // 2 - (s - s % 256))
    l = q // 256 % 256
    x = s % 256 - q // 65536
    y = q // 65536 - l
    z = twice(q % 256, k % 2, 0)
    return rebuilt(b, x, y, z) if q // 65536 <= s % 256 and z < l else 0
def layout(a: Nat, b: Nat, c: Nat) -> Nat: ...


# PART 3. The moments of 1, H - guess and (H - guess)² in the trial state, and Temple's inequality.
grain = real(1e-102)
jmax = 51
def reach(a: Nat, b: Nat, c: Nat) -> Nat: ...
@table(jmax + 2, jmax + 2, jmax + 2)
def shape(a: Nat, b: Nat, c: Nat) -> Nat:
    return layout(a, b, c) if a < jmax and a <= b + c and b <= a and c <= b else 0
def size(a: Nat, b: Nat, c: Nat) -> Nat:
    return shape(max(a, max(b, c)), a + b + c - max(a, max(b, c)) - min(a, min(b, c)), min(a, min(b, c))) % 256
def planes(a: Nat, b: Nat, c: Nat) -> Nat:
    return reach(a, b, c) if a <= b + c and b <= a and c <= b else 0
assert all(not (a <= b + c and b <= a and c <= b)
           or (size(a + 1 - d, b + 1 - g, c) == 0 or size(a + 1 - d, b + 1 - g, c) + 4 <= planes(a, b, c) + d + g)
           and (size(a + 1 - d, b, c + 1 - g) == 0 or size(a + 1 - d, b, c + 1 - g) + 4 <= planes(a, b, c) + d + g)
           and (size(a, b + 1 - d, c + 1 - g) == 0 or size(a, b + 1 - d, c + 1 - g) + 4 <= planes(a, b, c) + d + g)
           for a in range(jmax + 1) for b in range(jmax + 1) for c in range(jmax + 1) for d in range(3) for g in range(3))
@table(133266944 + 1)
def coef(k: Nat) -> Real:
    return 0 if k == 0 else entry(k - 1)
def place(a: Nat, b: Nat, c: Nat, x: Nat, y: Nat, z: Nat) -> Nat:
    s = shape(a, b, c)
    p = (s % 256 - x) % 256
    l = (p - y) % 256
    return 1 + 2 * (s // 256 * 256 + p * (p + 2) * (2 * p - 1) // 24 + l * l // 4) + z if z < l else 0
def pos(a: Nat, b: Nat, c: Nat, x: Nat, y: Nat, z: Nat) -> Nat:
    return ((place(a, b, c, x, y, z) if (c < b or c == b and z <= y) else place(a, c, b, x, z, y) if (c < a or c == a and z <= x) else place(c, a, b, z, x, y)) if (b < a or b == a and y <= x)
            else place(b, a, c, y, x, z) if (c < a or c == a and z <= x) else place(b, c, a, y, z, x) if (c < b or c == b and z <= y) else place(c, b, a, z, y, x))
@table(53, 117 - 2, 5)
def own(j: Nat, n: Nat, s: Nat) -> Real:
    return single(tight, j, n, s)
def weight(a: Nat, b: Nat, c: Nat, x: Nat) -> Real:
    return ((1 if a == c else 3 if a == b or b == c else real(6)) if b <= a and c <= b else 0) * (inverse3(a, b, c) * inverse1(a, x))
# A function returns one number, so `pack` joins a small number and a whole number of grains that bounds another.
def above(v: Real, i: Nat, n: Nat) -> Nat:
    return n if i == 0 else above(v, i - 1, n - 2 ** (i - 1) if v < n - 2 ** (i - 1) else n)
def pack(small: Real, other: Real) -> Real:
    n = above(other / grain, 40, 2 ** 40)
    return small + 2 * real(n) if other <= n * grain and abs(small) < 1 else -2
def plane(a: Nat, b: Nat, c: Nat, x: Nat) -> Real:
    m = planes(a, b, c) - x
    @table(3, 3)
    def ab(d: Nat, g: Nat) -> Real:
        return mix(a, b, c, d, g)
    @table(3, 3)
    def ac(d: Nat, g: Nat) -> Real:
        return mix(a, c, b, d, g)
    @table(3, 3)
    def bc(d: Nat, g: Nat) -> Real:
        return mix(b, c, a, d, g)
    def alongX(d: Nat, j: Nat, k: Nat, y: Nat, z: Nat) -> Real:
        return coef(pos(a + 1 - d, j, k, x + d, y, z)) + radial(a, x, d, 1) * coef(pos(a + 1 - d, j, k, x + d - 1, y, z)) + radial(a, x, d, 2) * coef(pos(a + 1 - d, j, k, x + d - 2, y, z))
    def alongY(d: Nat, k: Nat, y: Nat, z: Nat) -> Real:
        return coef(pos(a, b + 1 - d, k, x, y + d, z)) + radial(b, y, d, 1) * coef(pos(a, b + 1 - d, k, x, y + d - 1, z)) + radial(b, y, d, 2) * coef(pos(a, b + 1 - d, k, x, y + d - 2, z))
    @table(3, m + 2, m)
    def beforeY(g: Nat, y: Nat, z: Nat) -> Real:
        return ab(0, g) * alongX(0, b + 1 - g, c, y, z) + ab(1, g) * alongX(1, b + 1 - g, c, y, z) + ab(2, g) * alongX(2, b + 1 - g, c, y, z) if y + z < m + g else 0
    @table(3, m, m + 2)
    def beforeZ(g: Nat, y: Nat, z: Nat) -> Real:
        return (ac(0, g) * alongX(0, b, c + 1 - g, y, z) + bc(0, g) * alongY(0, c + 1 - g, y, z) + ac(1, g) * alongX(1, b, c + 1 - g, y, z) + bc(1, g) * alongY(1, c + 1 - g, y, z)
                + ac(2, g) * alongX(2, b, c + 1 - g, y, z) + bc(2, g) * alongY(2, c + 1 - g, y, z)) if y + z < m + g else 0
    middle = own(a, x, 2) - 4 * tight ** 2 * guess
    def afterY(g: Nat, y: Nat, z: Nat) -> Real:
        return beforeY(g, y + g, z) + radial(b, y, g, 1) * beforeY(g, y + g - 1, z) + radial(b, y, g, 2) * beforeY(g, y + g - 2, z)
    def afterZ(g: Nat, y: Nat, z: Nat) -> Real:
        return beforeZ(g, y, z + g) + radial(c, z, g, 1) * beforeZ(g, y, z + g - 1) + radial(c, z, g, 2) * beforeZ(g, y, z + g - 2)
    def alone(s: Nat, y: Nat, z: Nat) -> Real:
        return own(a, x, s) * coef(pos(a, b, c, x + 2 - s, y, z)) + own(b, y, s) * coef(pos(a, b, c, x, y + 2 - s, z)) + own(c, z, s) * coef(pos(a, b, c, x, y, z + 2 - s))
    @table(m, m)
    def residual(y: Nat, z: Nat) -> Real:
        return (alone(0, y, z) + alone(1, y, z) + alone(3, y, z) + alone(4, y, z) + (own(b, y, 2) + own(c, z, 2) + middle) * coef(pos(a, b, c, x, y, z))
                + afterY(0, y, z) + afterY(1, y, z) + afterY(2, y, z) + afterZ(0, y, z) + afterZ(1, y, z) + afterZ(2, y, z)) if y + z < m else 0
    w = weight(a, b, c, x)
    return pack(w * sum(inverse1(b, y) * sum(inverse1(c, z) * (coef(pos(a, b, c, x, y, z)) * residual(y, z)) for z in range(m - y)) for y in range(m)),
                w * sum(inverse1(b, y) * sum(inverse1(c, z) * (residual(y, z) * residual(y, z)) for z in range(m - y)) for y in range(m)))
@table(jmax + 1, jmax + 1, jmax + 1, 113)
def part(c: Nat, b: Nat, a: Nat, x: Nat) -> Real:
    return plane(a, b, c, x) if x < planes(a, b, c) else 0
def grains(v: Real) -> Nat:
    return above(v / 2 - 1 / 2, 40, 2 ** 40)
assert all(abs(part(c, b, a, x) - 2 * real(grains(part(c, b, a, x)))) < 1 for a in range(jmax + 1) for b in range(jmax + 1) for c in range(jmax + 1) for x in range(planes(a, b, c)))
moment0 = show(sum(weight(a, b, c, x) * sum(inverse1(b, y) * sum(inverse1(c, z) * (coef(pos(a, b, c, x, y, z)) * coef(pos(a, b, c, x, y, z))) for z in range(planes(a, b, c) - x - y)) for y in range(planes(a, b, c) - x))
                   for a in range(jmax + 1) for b in range(jmax + 1) for c in range(jmax + 1) for x in range(planes(a, b, c))))
moment1 = show(sum(part(c, b, a, x) - 2 * real(grains(part(c, b, a, x))) for a in range(jmax + 1) for b in range(jmax + 1) for c in range(jmax + 1) for x in range(planes(a, b, c))) / (4 * tight ** 2))
moment2 = show(sum(grains(part(c, b, a, x)) * grain for a in range(jmax + 1) for b in range(jmax + 1) for c in range(jmax + 1) for x in range(planes(a, b, c))) / (4 * tight ** 2) ** 2)
# This only prints more digits of the mean energy, for the solver.
printed = sum(show(real(lowBits((moment1 / moment0 / grain * 1000 + bit(191) + pi / 6) / bit(48 * i), 192 - 48 * i, 0))) for i in range(4))
lowerBound = real(13.722004422793260189605322…(100 characters))
upperBound = real(13.722004422793260189605322…(100 characters))
assert lowerBound < second and moment2 + (2 * guess - lowerBound - second) * moment1 < (guess - lowerBound) * (second - guess) * moment0
assert moment1 < (upperBound - guess) * moment0
```

The certificate's arrays, by value or by size: share0: 13056; share1: 13056; share2: 13056; bulk: 13056; triple: 39168; lone: 39168; link: 223074; spot: 131747; labels: 8262; damping: 512; exponent1: 13056; exponent3: 8262; coreStart: 8262; coreByte: 944384 × 24; edgeStart: 8262; edgeByte: 249290 × 17; layout: 51 × 51 × 51; span: 76 × 8263; owner: 5258584; member: 10 × 10 × 10 × 10 × 10 × 10; rep: 306 × 6; direction: 306; reach: 52 × 52 × 52.

The calls to `show` printed:

```text
[1.000000000004677284452993 +/- 1.32e-25]
[4.928309025262724072966889e-67 +/- 4.56e-92]
[2.782126069427200000000000e-97 +/- 3e-126]
171682893434401.0000000000
49292229450749.00000000000
6220400510.000000000000000
140737488355328.0000000000
```

## Proof

Comments that start with `-->` or `/->` are Lean's own output: what is new in the first goal and its hypotheses before the next tactic, apart from very long entries. In them, … is a subterm that hasn't changed since that goal or hypothesis was last shown.

```lean
/-! ## Smooth functions of polynomial growth, with a Gaussian weight. Polynomials are dense in them. -/
noncomputable section
namespace Boot
open MeasureTheory Filter Topology
variable {ι : Type} [Fintype ι] [DecidableEq ι]

def gs (x : ι → ℝ) : ℝ := Real.exp (-(1 / 4) * ∑ i, x i ^ 2)
lemma gs_pos (x : ι → ℝ) : 0 < gs x := Real.exp_pos _
@[fun_prop] lemma gs_smooth {n} : ContDiff ℝ n (gs (ι := ι)) := by unfold gs; /-> ⊢ ContDiff ℝ n fun x => Real.exp (-(1 / 4) * ∑ i, x i ^ 2) -/ fun_prop
@[fun_prop] lemma gs_cont : Continuous (gs (ι := ι)) := by unfold gs; /-> ⊢ Continuous fun x => Real.exp (-(1 / 4) * ∑ i, x i ^ 2) -/ fun_prop
@[fun_prop] lemma gs_diff : Differentiable ℝ (gs (ι := ι)) := by unfold gs; /-> ⊢ Differentiable ℝ fun x => Real.exp (-(1 / 4) * ∑ i, x i ^ 2) -/ fun_prop

def pd (i : ι) (f : (ι → ℝ) → ℝ) (x : ι → ℝ) : ℝ := fderiv ℝ f x (Pi.single i 1)

lemma pd_mul {f g : (ι → ℝ) → ℝ} (hf : Differentiable ℝ f) (hg : Differentiable ℝ g) (i x) :
    pd i (fun x => f x * g x) x = pd i f x * g x + f x * pd i g x := by
  simp [pd, fderiv_fun_mul (hf x) (hg x)]; /-> ⊢ f x * (fderiv ℝ g x) (Pi.single i 1) + g x * (fderiv ℝ f x) (Pi.single i 1) = (fderiv ℝ f x) (Pi.single i 1) * g x + f x * (fderiv ℝ g x) (Pi.single i 1) -/ ring

lemma pd_gauss (t : ℝ) (i : ι) (x) : pd i (fun x => Real.exp (t * ∑ i, x i ^ 2)) x
    = 2 * t * x i * Real.exp (t * ∑ i, x i ^ 2) := by
  have := ((HasFDerivAt.fun_sum (u := Finset.univ) fun i _ =>
    (hasFDerivAt_apply (𝕜 := ℝ) i x).pow 2).const_mul t).exp
  --> this : HasFDerivAt (fun x => Real.exp (t * ∑ i, x i ^ 2)) (Real.exp (t * ∑ i, x i ^ 2) • t • ∑ i, (2 • x i ^ (2 - 1)) • ContinuousLinearMap.proj i) x
  rw [pd, this.fderiv]; simp [Pi.single_apply]; /-> ⊢ Real.exp (t * ∑ i, x i ^ 2) * (t * (2 * x i)) = 2 * t * x i * Real.exp (t * ∑ i, x i ^ 2) -/ ring

lemma pd_gs (i : ι) (x) : pd i gs x = -(1 / 2) * x i * gs x := by
  unfold gs; rw [pd_gauss]; /-> ⊢ 2 * -(1 / 4) * x i * Real.exp (-(1 / 4) * ∑ i, x i ^ 2) = -(1 / 2) * x i * Real.exp (-(1 / 4) * ∑ i, x i ^ 2) -/ ring

lemma integrable_gs {f : (ι → ℝ) → ℝ} (hf : Continuous f) (C c : ℝ)
    (h : ∀ x, |f x| ≤ C * Real.exp (c * ‖x‖)) : Integrable fun x => f x * gs x ^ 2 := by
  have h1 : Integrable fun x : ι → ℝ => ∏ i, Real.exp (-(1 / 4) * x i ^ 2) :=
    Integrable.fintype_prod (f := fun _ t => Real.exp (-(1 / 4) * t ^ 2))
      fun _ => integrable_exp_neg_mul_sq (by norm_num)
  have hC : 0 ≤ C := by simpa using (abs_nonneg _).trans (h 0)
  refine (h1.const_mul (C * Real.exp (c ^ 2))).mono' (by fun_prop) (ae_of_all _ fun x => ?_)
  --> x : ι → ℝ  ⊢ ‖f x * gs x ^ 2‖ ≤ C * Real.exp (c ^ 2) * ∏ i, Real.exp (-(1 / 4) * x i ^ 2)
  have h2 : ‖x‖ ^ 2 ≤ ∑ i, x i ^ 2 := by
    refine (Real.le_sqrt (norm_nonneg _) (by positivity)).1 ?_
    --> ⊢ ‖x‖ ≤ √(∑ i, x i ^ 2)
    refine (pi_norm_le_iff_of_nonneg (by positivity)).2 fun i => Real.abs_le_sqrt ?_
    --> i : ι  ⊢ x i ^ 2 ≤ ∑ i, x i ^ 2
    exact Finset.single_le_sum (f := fun i => x i ^ 2) (fun _ _ => sq_nonneg _) (Finset.mem_univ i)
  rw [Real.norm_eq_abs, abs_mul, abs_of_nonneg (sq_nonneg (gs x))]
  --> ⊢ |f x| * gs x ^ 2 ≤ C * Real.exp (c ^ 2) * ∏ i, Real.exp (-(1 / 4) * x i ^ 2)
  refine (mul_le_mul_of_nonneg_right (h x) (sq_nonneg _)).trans ?_
  --> ⊢ C * Real.exp (c * ‖x‖) * gs x ^ 2 ≤ C * Real.exp (c ^ 2) * ∏ i, Real.exp (-(1 / 4) * x i ^ 2)
  rw [← Real.exp_sum, ← Finset.mul_sum, mul_assoc, mul_assoc, gs, sq (Real.exp _)]
  --> ⊢ C * (Real.exp (c * ‖x‖) * (Real.exp (-(1 / 4) * ∑ i, x i ^ 2) * Real.exp (-(1 / 4) * ∑ i, x i ^ 2))) ≤ C * (Real.exp (c ^ 2) * Real.exp (-(1 / 4) * ∑ i, x i ^ 2))
  simp only [← Real.exp_add]
  --> ⊢ C * Real.exp (c * ‖x‖ + (-(1 / 4) * ∑ i, x i ^ 2 + -(1 / 4) * ∑ i, x i ^ 2)) ≤ C * Real.exp (c ^ 2 + -(1 / 4) * ∑ i, x i ^ 2)
  refine mul_le_mul_of_nonneg_left (Real.exp_le_exp.2 ?_) hC
  --> ⊢ c * ‖x‖ + (-(1 / 4) * ∑ i, x i ^ 2 + -(1 / 4) * ∑ i, x i ^ 2) ≤ c ^ 2 + -(1 / 4) * ∑ i, x i ^ 2
  nlinarith [sq_nonneg (‖x‖ - 2 * c)]

variable (ι) in
def tmAlg : Subalgebra ℝ ((ι → ℝ) → ℝ) where
  carrier := {f | f.HasTemperateGrowth}
  mul_mem' := Function.HasTemperateGrowth.mul
  add_mem' := Function.HasTemperateGrowth.add
  algebraMap_mem' r := Function.HasTemperateGrowth.const r

variable (ι) in
def Tm : Type := tmAlg ι
instance : CommRing (Tm ι) := inferInstanceAs (CommRing (tmAlg ι))
instance : Algebra ℝ (Tm ι) := inferInstanceAs (Algebra ℝ (tmAlg ι))

/-- The value at a point. -/
def val (x : ι → ℝ) : Tm ι →ₐ[ℝ] ℝ := (Pi.evalAlgHom ℝ (fun _ => ℝ) x).comp (tmAlg ι).val
def mk (f : (ι → ℝ) → ℝ) (h : f.HasTemperateGrowth) : Tm ι := (⟨f, h⟩ : tmAlg ι)
@[simp] lemma val_mk (f : (ι → ℝ) → ℝ) (h x) : val x (mk f h) = f x := rfl
@[fun_prop] lemma val_temp (f : Tm ι) : (fun x => val x f).HasTemperateGrowth := (show tmAlg ι from f).2
@[ext] lemma Tm.ext {f g : Tm ι} (h : ∀ x, val x f = val x g) : f = g := Subtype.ext (funext h)
@[fun_prop] lemma val_smooth (f : Tm ι) : ContDiff ℝ (⊤ : ℕ∞) fun x => val x f := (val_temp f).1
@[fun_prop] lemma val_diff (f : Tm ι) : Differentiable ℝ fun x => val x f :=
  (val_smooth f).differentiable (by simp)
@[fun_prop] lemma val_cont (f : Tm ι) : Continuous fun x => val x f := (val_diff f).continuous

lemma val_int (f : Tm ι) : Integrable fun x => val x f * gs x ^ 2 := by
  obtain ⟨k, C, hC, h⟩ := (val_temp f).norm_iteratedFDeriv_le_uniform 0
  --> k : ℕ;  C : ℝ;  hC : 0 ≤ C
  --> h : ∀ N ≤ 0, ∀ (x : ι → ℝ), ‖iteratedFDeriv ℝ N (fun x => (val x) f) x‖ ≤ C * (1 + ‖x‖) ^ k
  refine integrable_gs (val_cont f) C k fun x => ?_
  --> x : ι → ℝ  ⊢ |(val x) f| ≤ C * Real.exp (↑k * ‖x‖)
  have := h 0 le_rfl x
  --> this : ‖iteratedFDeriv ℝ 0 (fun x => (val x) f) x‖ ≤ C * (1 + ‖x‖) ^ k
  rw [norm_iteratedFDeriv_zero] at this
  --> this : ‖(val x) f‖ ≤ C * (1 + ‖x‖) ^ k
  refine this.trans ?_
  --> ⊢ C * (1 + ‖x‖) ^ k ≤ C * Real.exp (↑k * ‖x‖)
  rw [Real.exp_nat_mul]; gcongr; /-> ⊢ 1 + ‖x‖ ≤ Real.exp ‖x‖ -/ linarith [Real.add_one_le_exp ‖x‖]

lemma pd_temp {f : (ι → ℝ) → ℝ} (h : f.HasTemperateGrowth) (i) : (pd i f).HasTemperateGrowth := by
  have : (fderiv ℝ f).HasTemperateGrowth :=
    ⟨h.1.fderiv_right (by simp), fun n => by simpa only [norm_iteratedFDeriv_fderiv] using h.2 (n + 1)⟩
  exact (ContinuousLinearMap.apply ℝ ℝ (Pi.single i 1 : ι → ℝ)).hasTemperateGrowth.comp this

def Dv (i : ι) : Tm ι →ₗ[ℝ] Tm ι where
  toFun f := mk (pd i fun x => val x f) (pd_temp (val_temp f) i)
  map_add' f g := by ext x; /-> x : ι → ℝ  ⊢ (val x) (mk (pd i fun x => (val x) (f + g)) ⋯) = (val x) (mk (pd i fun x => (val x) f) ⋯ + mk (pd i fun x => (val x) g) ⋯) -/ simp [pd, fderiv_fun_add (val_diff f x) (val_diff g x)]
  map_smul' c f := by ext x; /-> x : ι → ℝ  ⊢ (val x) (mk (pd i fun x => (val x) (c • f)) ⋯) = (val x) ((RingHom.id ℝ) c • mk (pd i fun x => (val x) f) ⋯) -/ simp [pd, fderiv_const_mul (val_diff f x)]
lemma val_Dv (i : ι) (f x) : val x (Dv i f) = pd i (fun x => val x f) x := rfl

lemma Dv_mul (i : ι) (f g) : Dv i (f * g) = Dv i f * g + f * Dv i g := by
  ext x; /-> x : ι → ℝ  ⊢ (val x) ((Dv i) (f * g)) = (val x) ((Dv i) f * g + f * (Dv i) g) -/ simp [val_Dv, pd_mul (val_diff f) (val_diff g)]
@[simp] lemma Dv_one (i : ι) : Dv i 1 = 0 := by ext x; /-> x : ι → ℝ  ⊢ (val x) ((Dv i) 1) = (val x) 0 -/ simp [val_Dv, pd]

def Xv (i : ι) : Tm ι := mk (fun x => x i) (ContinuousLinearMap.proj (R := ℝ) (φ := fun _ => ℝ) i).hasTemperateGrowth
@[simp] lemma val_Xv (i : ι) (x) : val x (Xv i) = x i := rfl
lemma Dv_Xv (i j : ι) : Dv i (Xv j) = if j = i then 1 else 0 := by
  ext x; /-> x : ι → ℝ  ⊢ (val x) ((Dv i) (Xv j)) = (val x) (if j = i then 1 else 0) -/ simp [val_Dv, pd, (hasFDerivAt_apply (𝕜 := ℝ) j x).fderiv, Pi.single_apply]

def In : Tm ι →ₗ[ℝ] ℝ where
  toFun f := ∫ x, val x f * gs x ^ 2
  map_add' f g := by simp [add_mul, integral_add (val_int f) (val_int g)]
  map_smul' c f := by simp [mul_assoc, integral_const_mul]
lemma In_eq (f : Tm ι) : In f = ∫ x, val x f * gs x ^ 2 := rfl

lemma In_mono {f g : Tm ι} (h : ∀ x, val x f ≤ val x g) : In f ≤ In g :=
  integral_mono (val_int f) (val_int g) fun x => mul_le_mul_of_nonneg_right (h x) (sq_nonneg _)
lemma In_sq (f : Tm ι) : 0 ≤ In (f * f) := by
  simpa using In_mono (f := 0) (g := f * f) fun x => by simp [mul_self_nonneg]
lemma In_zero {f : Tm ι} (h : In (f * f) = 0) : f = 0 := by
  have := (integral_eq_zero_iff_of_nonneg (fun x => by
    --> x : ι → ℝ  ⊢ 0 x ≤ (val x) (f * f) * gs x ^ 2
    simpa using mul_nonneg (mul_self_nonneg (val x f)) (sq_nonneg (gs x))) (val_int (f * f))).1 h
  --> this : (fun x => (val x) (f * f) * gs x ^ 2) =ᵐ[volume] 0
  have := (Continuous.ae_eq_iff_eq volume (by fun_prop) continuous_const).1 this
  --> this : (fun x => (val x) (f * f) * gs x ^ 2) = fun x => Real.zero✝
  ext x; /-> x : ι → ℝ  ⊢ (val x) f = (val x) 0 -/ simpa [(gs_pos x).ne'] using (show val x (f * f) * gs x ^ 2 = 0 from congrFun this x)

lemma In_Dv (i : ι) (f) : In (Dv i f) = In (Xv i * f) := by
  have e x : val x f * fderiv ℝ (fun x => gs x ^ 2) x (Pi.single i 1) = -(val x (Xv i * f) * gs x ^ 2) := by
    have := pd_mul gs_diff gs_diff i x
    --> this : pd i (fun x => gs x * gs x) x = pd i gs x * gs x + gs x * pd i gs x
    rw [pd_gs, pd] at this
    --> this : (fderiv ℝ (fun x => gs x * gs x) x) (Pi.single i 1) = -(1 / 2) * x i * gs x * gs x + gs x * (-(1 / 2) * x i * gs x)
    simp only [sq, this]; simp; /-> ⊢ (val x) f * (-(2⁻¹ * x i * gs x * gs x) + -(gs x * (2⁻¹ * x i * gs x))) = -(x i * (val x) f * (gs x * gs x)) -/ ring
  have := integral_mul_fderiv_eq_neg_fderiv_mul_of_integrable (μ := volume) (f := fun x => val x f)
    (g := fun x => gs x ^ 2) (v := Pi.single i 1) (val_int (Dv i f))
    (by simp only [e]; exact (val_int _).neg) (val_int f) (fun x _ => val_diff f x) (fun x _ => by fun_prop)
  --> this : ∫ (x : ι → ℝ), (val x) f * (fderiv ℝ (fun x => gs x ^ 2) x) (Pi.single i 1) = -∫ (x : ι → ℝ), (fderiv ℝ (fun x => (val x) f) x) (Pi.single i 1) * gs x ^ 2
  simp only [e, integral_neg, neg_inj] at this
  --> this : ∫ (a : ι → ℝ), (val a) (Xv i * f) * gs a ^ 2 = …
  exact this.symm

abbrev Pl (ι : Type) := MvPolynomial ι ℝ
def ev : Pl ι →ₐ[ℝ] Tm ι := MvPolynomial.aeval Xv
@[simp] lemma ev_X (i : ι) : ev (MvPolynomial.X i) = Xv i := by simp [ev]
lemma val_ev (x : ι → ℝ) (p) : val x (ev p) = MvPolynomial.eval x p := by
  induction p using MvPolynomial.induction_on <;> simp_all
lemma Dv_ev (i : ι) (p) : Dv i (ev p) = ev (MvPolynomial.pderiv i p) := by
  induction p using MvPolynomial.induction_on with
  --> a : ℝ  ⊢ (Dv i) (ev (MvPolynomial.C a)) = ev ((MvPolynomial.pderiv i) (MvPolynomial.C a))
  | C a => simp [Algebra.algebraMap_eq_smul_one]
  --> p q : MvPolynomial ι ℝ;  hp : (Dv i) (ev p) = ev ((MvPolynomial.pderiv i) p)
  --> hq : (Dv i) (ev q) = ev ((MvPolynomial.pderiv i) q)
  --> ⊢ (Dv i) (ev (p + q)) = ev ((MvPolynomial.pderiv i) (p + q))
  | add p q hp hq => simp [hp, hq]
  --> p : MvPolynomial ι ℝ;  j : ι;  h : (Dv i) (ev p) = ev ((MvPolynomial.pderiv i) p)
  --> ⊢ (Dv i) (ev (p * MvPolynomial.X j)) = ev ((MvPolynomial.pderiv i) (p * MvPolynomial.X j))
  | mul_X p j h => by_cases e : j = i <;> simp [Dv_mul, h, Dv_Xv, e] <;> ring

lemma val_memLp (f : Tm ι) : MemLp (fun x => val x f * gs x) 2 volume :=
  (memLp_two_iff_integrable_sq (by fun_prop)).2 (by simpa [mul_pow] using val_int (f ^ (2 : ℕ)))

def L2 : Tm ι →ₗ[ℝ] Lp ℝ 2 (volume : Measure (ι → ℝ)) where
  toFun f := (val_memLp f).toLp
  map_add' f g := by
    --> ⊢ MemLp.toLp (fun x => (val x) (f + g) * gs x) ⋯ = MemLp.toLp (fun x => (val x) f * gs x) ⋯ + MemLp.toLp (fun x => (val x) g * gs x) ⋯
    rw [← MemLp.toLp_add]; /-> ⊢ … = MemLp.toLp ((fun x => (val x) f * gs x) + fun x => (val x) g * gs x) ⋯ -/ exact MemLp.toLp_congr _ _ (ae_of_all _ fun x => by simp [add_mul])
  map_smul' c f := by
    --> ⊢ MemLp.toLp (fun x => (val x) (c • f) * gs x) ⋯ = (RingHom.id ℝ) c • MemLp.toLp (fun x => (val x) f * gs x) ⋯
    rw [← MemLp.toLp_const_smul]; /-> ⊢ MemLp.toLp (fun x => (val x) (c • f) * gs x) ⋯ = MemLp.toLp ((RingHom.id ℝ) c • fun x => (val x) f * gs x) ⋯ -/ exact MemLp.toLp_congr _ _ (ae_of_all _ fun x => by simp [mul_assoc])
lemma L2_ae (f : Tm ι) : L2 f =ᵐ[volume] fun x => val x f * gs x := (val_memLp f).coeFn_toLp
lemma L2_inner (f g : Tm ι) : inner ℝ (L2 f) (L2 g) = In (f * g) := by
  rw [MeasureTheory.L2.inner_def, In_eq]
  --> ⊢ ∫ (a : ι → ℝ), inner ℝ (↑↑(L2 f) a) (↑↑(L2 g) a) = ∫ (x : ι → ℝ), (val x) (f * g) * gs x ^ 2
  refine integral_congr_ae ?_
  --> ⊢ (fun a => inner ℝ (↑↑(L2 f) a) (↑↑(L2 g) a)) =ᵐ[volume] fun x => (val x) (f * g) * gs x ^ 2
  filter_upwards [L2_ae f, L2_ae g] with x h1 h2
  --> x : ι → ℝ;  h1 : ↑↑(L2 f) x = (val x) f * gs x;  h2 : ↑↑(L2 g) x = (val x) g * gs x
  --> ⊢ inner ℝ (↑↑(L2 f) x) (↑↑(L2 g) x) = (val x) (f * g) * gs x ^ 2
  simp [h1, h2]; /-> ⊢ (val x) g * gs x * ((val x) f * gs x) = (val x) f * (val x) g * gs x ^ 2 -/ ring

lemma fourier_zero {f : (ι → ℝ) → ℝ} (hf : Integrable f)
    (h : ∀ L : StrongDual ℝ (ι → ℝ), ∫ x, f x • Complex.exp (L x * Complex.I) = 0) : f =ᵐ[volume] 0 := by
  have hn : Integrable fun x => -f x := hf.neg
  have := isFiniteMeasure_withDensity_ofReal hf.2
  --> this : IsFiniteMeasure (volume.withDensity fun x => ENNReal.ofReal (f x))
  have := isFiniteMeasure_withDensity_ofReal hn.2
  --> this : IsFiniteMeasure (volume.withDensity fun x => ENNReal.ofReal (-f x))
  have e : volume.withDensity (fun x => ENNReal.ofReal (f x)) = volume.withDensity fun x => ENNReal.ofReal (-f x) := by
    refine Measure.ext_of_charFunDual (funext fun L => ?_)
    --> L : StrongDual ℝ (ι → ℝ)
    --> ⊢ charFunDual … L = charFunDual (volume.withDensity fun x => ENNReal.ofReal (-f x)) L
    have i {g : (ι → ℝ) → ℝ} (hg : Integrable g) : Integrable fun x => max (g x) 0 • Complex.exp (L x * Complex.I) :=
      hg.pos_part.smul_bdd (f := fun x => Complex.exp (L x * Complex.I)) 1 (by fun_prop) (ae_of_all _ fun x => by simp)
    rw [charFunDual_apply, charFunDual_apply,
      integral_withDensity_eq_integral_toReal_smul₀ hf.aemeasurable.ennreal_ofReal (by simp),
      integral_withDensity_eq_integral_toReal_smul₀ hn.aemeasurable.ennreal_ofReal (by simp), ← sub_eq_zero]
    --> ⊢ (∫ (x : ι → ℝ), (ENNReal.ofReal (f x)).toReal • Complex.exp (↑(L x) * Complex.I)) - ∫ (x : ι → ℝ), (ENNReal.ofReal (-f x)).toReal • Complex.exp (↑(L x) * Complex.I) = 0
    simp only [ENNReal.toReal_ofReal']
    --> ⊢ (∫ (x : ι → ℝ), max (f x) 0 • Complex.exp (↑(L x) * Complex.I)) - ∫ (x : ι → ℝ), max (-f x) 0 • Complex.exp (↑(L x) * Complex.I) = 0
    rw [← integral_sub (i hf) (i hn), ← h L]
    --> ⊢ ∫ (a : ι → ℝ), max (f a) 0 • Complex.exp (↑(L a) * Complex.I) - max (-f a) 0 • Complex.exp (↑(L a) * Complex.I) = ∫ (x : ι → ℝ), f x • Complex.exp (↑(L x) * Complex.I)
    simp only [← sub_smul, max_zero_sub_max_neg_zero_eq_self]
  filter_upwards [(withDensity_eq_iff_of_sigmaFinite hf.aemeasurable.ennreal_ofReal
    hn.aemeasurable.ennreal_ofReal).1 e] with x hx
  --> x : ι → ℝ;  hx : ENNReal.ofReal (f x) = ENNReal.ofReal (-f x)  ⊢ f x = 0 x
  have := congrArg ENNReal.toReal hx
  --> this : (ENNReal.ofReal (f x)).toReal = (ENNReal.ofReal (-f x)).toReal
  simp only [ENNReal.toReal_ofReal'] at this
  --> this : max (f x) 0 = max (-f x) 0
  rwa [← sub_eq_zero, max_zero_sub_max_neg_zero_eq_self] at this

lemma poly_dense (f : Tm ι) {ε : ℝ} (hε : 0 < ε) : ∃ p, ‖L2 (f - ev p)‖ < ε := by
  let K := LinearMap.range (L2 ∘ₗ (ev (ι := ι)).toLinearMap)
  suffices h : K.topologicalClosure = ⊤ by
    --> h : K.topologicalClosure = ⊤
    have : L2 f ∈ K.topologicalClosure := h ▸ trivial
    obtain ⟨_, ⟨p, rfl⟩, hp⟩ := Metric.mem_closure_iff.1 this ε hε
    --> p : Pl ι;  hp : dist (L2 f) ((L2 ∘ₗ ev.toLinearMap) p) < ε
    exact ⟨p, by simpa [dist_eq_norm] using hp⟩
  rw [Submodule.topologicalClosure_eq_top_iff, Submodule.eq_bot_iff]
  --> ⊢ ∀ x ∈ Kᗮ, x = 0
  intro g hg
  --> g : ↥(Lp ℝ 2 volume);  hg : g ∈ Kᗮ  ⊢ g = 0
  have h0 (p : Pl ι) : ∫ x, g x * gs x * val x (ev p) = 0 := by
    rw [← hg (L2 (ev p)) ⟨p, rfl⟩, MeasureTheory.L2.inner_def]
    --> ⊢ ∫ (x : ι → ℝ), ↑↑g x * gs x * (val x) (ev p) = ∫ (a : ι → ℝ), inner ℝ (↑↑(L2 (ev p)) a) (↑↑g a)
    refine integral_congr_ae ?_
    --> ⊢ (fun x => ↑↑g x * gs x * (val x) (ev p)) =ᵐ[volume] fun a => inner ℝ (↑↑(L2 (ev p)) a) (↑↑g a)
    filter_upwards [L2_ae (ev p)] with x h
    --> x : ι → ℝ;  h : ↑↑(L2 (ev p)) x = (val x) (ev p) * gs x
    --> ⊢ ↑↑g x * gs x * (val x) (ev p) = inner ℝ (↑↑(L2 (ev p)) x) (↑↑g x)
    simp [h]; /-> ⊢ ↑↑g x * gs x * (val x) (ev p) = ↑↑g x * ((val x) (ev p) * gs x) -/ ring
  have h1 (c : ℝ) : Integrable fun x => g x * (Real.exp (c * ‖x‖) * gs x) := by
    refine (Lp.memLp g).integrable_mul (q := 2) ((memLp_two_iff_integrable_sq (by fun_prop)).2 ?_)
    --> ⊢ Integrable (fun x => (Real.exp (c * ‖x‖) * gs x) ^ 2) volume
    simp only [mul_pow]
    --> ⊢ Integrable (fun x => Real.exp (c * ‖x‖) ^ 2 * gs x ^ 2) volume
    exact integrable_gs (by fun_prop) 1 (2 * c) fun x => by
      --> x : ι → ℝ  ⊢ |Real.exp (c * ‖x‖) ^ 2| ≤ 1 * Real.exp (2 * c * ‖x‖)
      rw [← Real.exp_nat_mul]; /-> ⊢ |Real.exp (↑2 * (c * ‖x‖))| ≤ 1 * Real.exp (2 * c * ‖x‖) -/ simp [mul_assoc]
  have h2 : Integrable fun x => g x * gs x := by simpa using h1 0
  have := fourier_zero h2 fun L => by
    --> L : StrongDual ℝ (ι → ℝ)  ⊢ ∫ (x : ι → ℝ), (↑↑g x * gs x) • Complex.exp (↑(L x) * Complex.I) = 0
    have hs (t : ℝ) : HasSum (fun n : ℕ => t ^ n / n.factorial) (Real.exp t) :=
      Real.exp_eq_exp_ℝ ▸ NormedSpace.expSeries_div_hasSum_exp t
    have hc (t : ℂ) : HasSum (fun n : ℕ => t ^ n / n.factorial) (Complex.exp t) :=
      Complex.exp_eq_exp_ℂ ▸ NormedSpace.expSeries_div_hasSum_exp t
    have := hasSum_integral_of_dominated_convergence (μ := volume)
      (F := fun (n : ℕ) x => (g x * gs x) • ((L x * Complex.I) ^ n / n.factorial))
      (f := fun x => (g x * gs x) • Complex.exp (L x * Complex.I))
      (fun n x => |g x * gs x| * ((‖L‖ * ‖x‖) ^ n / n.factorial))
      (fun n => h2.1.smul (Continuous.aestronglyMeasurable (by fun_prop)))
      (fun n => ae_of_all _ fun x => by
        --> n : ℕ;  x : ι → ℝ
        --> ⊢ ‖(↑↑g x * gs x) • ((↑(L x) * Complex.I) ^ n / ↑n.factorial)‖ ≤ |↑↑g x * gs x| * ((‖L‖ * ‖x‖) ^ n / ↑n.factorial)
        rw [norm_smul, Real.norm_eq_abs]
        --> ⊢ |↑↑g x * gs x| * ‖(↑(L x) * Complex.I) ^ n / ↑n.factorial‖ ≤ |↑↑g x * gs x| * ((‖L‖ * ‖x‖) ^ n / ↑n.factorial)
        refine mul_le_mul_of_nonneg_left ?_ (abs_nonneg _)
        --> ⊢ ‖(↑(L x) * Complex.I) ^ n / ↑n.factorial‖ ≤ (‖L‖ * ‖x‖) ^ n / ↑n.factorial
        simp only [norm_div, norm_pow, norm_mul, Complex.norm_I, mul_one, Complex.norm_real, Complex.norm_natCast]
        --> ⊢ ‖L x‖ ^ n / ↑n.factorial ≤ (‖L‖ * ‖x‖) ^ n / ↑n.factorial
        gcongr; /-> ⊢ ‖L x‖ ≤ ‖L‖ * ‖x‖ -/ exact L.le_opNorm x)
      (ae_of_all _ fun x => ((hs _).mul_left _).summable)
      (by
        --> ⊢ Integrable (fun a => ∑' (n : ℕ), |↑↑g a * gs a| * ((‖L‖ * ‖a‖) ^ n / ↑n.factorial)) volume
        refine (h1 ‖L‖).abs.congr (ae_of_all _ fun x => ?_)
        --> x : ι → ℝ  ⊢ (fun a => |↑↑g a * (Real.exp (‖L‖ * ‖a‖) * gs a)|) x = … x
        simp only [((hs _).mul_left _).tsum_eq]; simp [abs_mul]; /-> ⊢ |↑↑g x| * (Real.exp (‖L‖ * ‖x‖) * |gs x|) = |↑↑g x| * |gs x| * Real.exp (‖L‖ * ‖x‖) -/ ring)
      (ae_of_all _ fun x => (hc _).const_smul _)
    --> this : HasSum (fun n => ∫ (a : ι → ℝ), (↑↑g a * gs a) • ((↑(L a) * Complex.I) ^ n / ↑n.factorial)) (∫ (a : ι → ℝ), (↑↑g a * gs a) • Complex.exp (↑(L a) * Complex.I))
    refine this.unique ?_
    --> ⊢ HasSum (fun n => ∫ (a : ι → ℝ), (↑↑g a * gs a) • ((↑(L a) * Complex.I) ^ n / ↑n.factorial)) 0
    convert hasSum_zero with n
    --> n : ℕ  ⊢ ∫ (a : ι → ℝ), (↑↑g a * gs a) • ((↑(L a) * Complex.I) ^ n / ↑n.factorial) = 0
    have hL x : val x (ev (∑ i, L (Pi.single i 1) • MvPolynomial.X i)) = L x := by
      conv_rhs => rw [pi_eq_sum_univ' x]
      --> ⊢ (val x) (ev (∑ i, L (Pi.single i 1) • MvPolynomial.X i)) = L (∑ i, x i • Pi.single i 1)
      simp [mul_comm]
    have := congrArg (· • (Complex.I ^ n / n.factorial)) (h0 ((∑ i, L (Pi.single i 1) • MvPolynomial.X i) ^ n))
    --> this : (∫ (x : ι → ℝ), ↑↑g x * gs x * (val x) (ev ((∑ i, L (Pi.single i 1) • MvPolynomial.X i) ^ n))) • (Complex.I ^ n / ↑n.factorial) = 0 • (Complex.I ^ n / ↑n.factorial)
    simp only [map_pow, hL, zero_smul, ← integral_smul_const] at this
    --> this : ∫ (x : ι → ℝ), (↑↑g x * gs x * L x ^ n) • (Complex.I ^ n / ↑n.factorial) = 0
    rw [← this]; congr 1; ext x; simp; /-> x : ι → ℝ  ⊢ ↑(↑↑g x) * ↑(gs x) * ((↑(L x) * Complex.I) ^ n / ↑n.factorial) = ↑(↑↑g x) * ↑(gs x) * ↑(L x) ^ n * (Complex.I ^ n / ↑n.factorial) -/ ring
  --> this : (fun x => ↑↑g x * gs x) =ᵐ[volume] 0
  refine Lp.eq_zero_iff_ae_eq_zero.2 ?_
  --> ⊢ ↑↑g =ᵐ[volume] 0
  filter_upwards [this] with x hx
  --> x : ι → ℝ;  hx : ↑↑g x * gs x = 0 x  ⊢ ↑↑g x = 0 x
  simpa [(gs_pos x).ne'] using hx

lemma gauss_temp {t : ℝ} (ht : t ≤ 0) : (fun x : ι → ℝ => Real.exp (t * ∑ i, x i ^ 2)).HasTemperateGrowth := by
  refine Function.HasTemperateGrowth.comp' (g := Real.exp) (f := fun x : ι → ℝ => t * ∑ i, x i ^ 2)
    (t := Set.Iic 0) ?_ (uniqueDiffOn_Iic 0) Real.contDiff_exp.contDiffOn
    (fun N => ⟨0, 1, zero_le_one, fun n _ x hx => ?_⟩) (by simpa using val_temp (t • ∑ i : ι, Xv i ^ (2 : ℕ)))
  --> ⊢ (Set.range fun x => t * ∑ i, x i ^ 2) ⊆ Set.Iic 0
  · rintro _ ⟨x, rfl⟩; /-> x : ι → ℝ  ⊢ (fun x => t * ∑ i, x i ^ 2) x ∈ Set.Iic 0 -/ exact mul_nonpos_of_nonpos_of_nonneg ht (by positivity)
  --> N n : ℕ;  x✝ : n ≤ N;  x : ℝ;  hx : x ∈ Set.Iic 0
  --> ⊢ ‖iteratedFDerivWithin ℝ n Real.exp (Set.Iic 0) x‖ ≤ 1 * (1 + ‖x‖) ^ 0
  · rw [iteratedFDerivWithin_eq_iteratedFDeriv (uniqueDiffOn_Iic 0) Real.contDiff_exp.contDiffAt hx,
      norm_iteratedFDeriv_eq_norm_iteratedDeriv, iteratedDeriv_eq_iterate, Real.iter_deriv_exp]
    --> ⊢ ‖Real.exp x‖ ≤ 1 * (1 + ‖x‖) ^ 0
    simpa using hx

/-- A smooth stand-in for the absolute value. -/
lemma exists_abs (p : Tm ι) {ε : ℝ} (hε : 0 < ε) :
    ∃ f : Tm ι, f * f = p * p + ε • 1 ∧ (∀ x, |val x p| ≤ val x f) ∧ ∀ i, In (Dv i f * Dv i f) ≤ In (Dv i p * Dv i p) := by
  obtain ⟨e, he, rfl⟩ : ∃ e : ℝ, 0 < e ∧ e ^ 2 = ε := ⟨√ε, by positivity, Real.sq_sqrt hε.le⟩
  --> ⊢ ∃ f, f * f = p * p + e ^ 2 • 1 ∧ …
  let f := e • mk _ ((Function.hasTemperateGrowth_one_add_norm_sq_rpow ℝ (1 / 2)).comp (val_temp (e⁻¹ • p)))
  have hv x : val x f = e * √(1 + (e⁻¹ * val x p) ^ 2) := by simp [f, Real.sqrt_eq_rpow, mul_pow]
  have h2 x : val x f ^ 2 = val x p ^ 2 + e ^ 2 := by
    rw [hv, mul_pow, Real.sq_sqrt (by positivity)]; field_simp; /-> ⊢ e ^ 2 + (val x) p ^ 2 = (val x) p ^ 2 + e ^ 2 -/ ring
  have hf : f * f = p * p + e ^ 2 • 1 := by ext x; /-> x : ι → ℝ  ⊢ (val x) (f * f) = (val x) (p * p + e ^ 2 • 1) -/ simpa [sq] using h2 x
  have h0 x : 0 < val x f := by rw [hv]; /-> ⊢ 0 < e * √(1 + (e⁻¹ * (val x) p) ^ 2) -/ positivity
  clear_value f
  refine ⟨f, hf, fun x => abs_le_of_sq_le_sq (by nlinarith [h2 x]) (h0 x).le, fun i => In_mono fun x => ?_⟩
  --> i : ι;  x : ι → ℝ  ⊢ (val x) ((Dv i) f * (Dv i) f) ≤ (val x) ((Dv i) p * (Dv i) p)
  have := congrArg (fun g => val x (Dv i g)) hf
  --> this : (val x) ((Dv i) (f * f)) = (val x) ((Dv i) (p * p + e ^ 2 • 1))
  simp [Dv_mul] at this ⊢
  --> this : (val x) ((Dv i) f) * (val x) f + (val x) f * (val x) ((Dv i) f) = (val x) ((Dv i) p) * (val x) p + (val x) p * (val x) ((Dv i) p)
  --> ⊢ (val x) ((Dv i) f) * (val x) ((Dv i) f) ≤ (val x) ((Dv i) p) * (val x) ((Dv i) p)
  have h3 : (val x f * val x (Dv i f)) ^ 2 = (val x p * val x (Dv i p)) ^ 2 := by congr 1; /-> ⊢ (val x) f * (val x) ((Dv i) f) = (val x) p * (val x) ((Dv i) p) -/ linarith
  refine le_of_mul_le_mul_left ?_ (pow_pos (h0 x) 2)
  --> ⊢ (val x) f ^ 2 * ((val x) ((Dv i) f) * (val x) ((Dv i) f)) ≤ (val x) f ^ 2 * ((val x) ((Dv i) p) * (val x) ((Dv i) p))
  nth_rw 2 [h2]
  --> ⊢ … ≤ ((val x) p ^ 2 + e ^ 2) * …
  nlinarith [sq_nonneg (e * val x (Dv i p))]

end Boot
end

/-! ## From a symmetric sector of polynomials to every state: truncation, Temple's inequality, and positivity. -/
noncomputable section
namespace Boot
open MeasureTheory Filter Topology MvPolynomial
variable {ι : Type} [Fintype ι] [DecidableEq ι]

/-- The Gaussian integral of a polynomial. -/
def gi : Pl ι →ₗ[ℝ] ℝ := In ∘ₗ ev.toLinearMap
lemma gi_eq (p : Pl ι) : gi p = In (ev p) := rfl
lemma gi_sq (p : Pl ι) : 0 ≤ gi (p * p) := by rw [gi_eq, map_mul]; /-> ⊢ 0 ≤ In (ev p * ev p) -/ exact In_sq _
lemma gi_nonneg {p : Pl ι} (h : ∀ x, 0 ≤ eval x p) : 0 ≤ gi p := by
  simpa [gi_eq] using In_mono (f := 0) (g := ev p) fun x => by simpa [val_ev] using h x
lemma gi_zero {p : Pl ι} (h : gi (p * p) = 0) : p = 0 := by
  rw [gi_eq, map_mul] at h
  --> h : In (ev p * ev p) = 0
  exact MvPolynomial.funext fun x => by simp [← val_ev, In_zero h]
lemma gi_one : 0 < gi (1 : Pl ι) := by
  simpa using (gi_sq (1 : Pl ι)).lt_of_ne' fun h => one_ne_zero (gi_zero h)
lemma gi_pd (i : ι) (p) : gi (pderiv i p) = gi (X i * p) := by simp [gi_eq, ← Dv_ev, In_Dv]

def Ni (i : ι) : Module.End ℝ (Pl ι) :=
  LinearMap.mulLeft ℝ (X i) ∘ₗ (pderiv i).toLinearMap - (pderiv i).toLinearMap ∘ₗ (pderiv i).toLinearMap
lemma Ni_eq (i : ι) (p) : Ni i p = X i * pderiv i p - pderiv i (pderiv i p) := rfl
lemma gi_Ni (i : ι) (p q) : gi (p * Ni i q) = gi (pderiv i p * pderiv i q) := by
  have := gi_pd i (p * pderiv i q)
  --> this : gi ((pderiv i) (p * (pderiv i) q)) = gi (X i * (p * (pderiv i) q))
  rw [pderiv_mul, map_add, mul_left_comm] at this
  --> this : gi ((pderiv i) p * (pderiv i) q) + gi (p * (pderiv i) ((pderiv i) q)) = gi (p * (X i * (pderiv i) q))
  rw [Ni_eq, mul_sub, map_sub]; /-> ⊢ gi (p * (X i * (pderiv i) q)) - gi (p * (pderiv i) ((pderiv i) q)) = gi ((pderiv i) p * (pderiv i) q) -/ linarith
/-- The number of oscillator quanta. -/
def Nm : Module.End ℝ (Pl ι) := ∑ i, Ni i
lemma gi_Nm (p q : Pl ι) : gi (p * Nm q) = ∑ i, gi (pderiv i p * pderiv i q) := by
  simp [Nm, Finset.mul_sum, gi_Ni]
lemma Nm_symm (p q : Pl ι) : gi (p * Nm q) = gi (Nm p * q) := by
  rw [mul_comm _ q, gi_Nm, gi_Nm]; /-> ⊢ ∑ i, gi ((pderiv i) p * (pderiv i) q) = ∑ i, gi ((pderiv i) q * (pderiv i) p) -/ simp only [mul_comm]
lemma Nm_nonneg (p : Pl ι) : 0 ≤ gi (p * Nm p) := by
  rw [gi_Nm]; /-> ⊢ 0 ≤ ∑ i, gi ((pderiv i) p * (pderiv i) p) -/ exact Finset.sum_nonneg fun _ _ => gi_sq _
def Euler : Module.End ℝ (Pl ι) := ∑ i, LinearMap.mulLeft ℝ (X i) ∘ₗ (pderiv i).toLinearMap
lemma Euler_eq (p : Pl ι) : Euler p = ∑ i, X i * pderiv i p := by simp [Euler]
lemma Euler_mono (s : ι →₀ ℕ) : Euler (monomial s (1 : ℝ)) = ((∑ i, s i : ℕ) : ℝ) • monomial s 1 := by
  simp only [Euler_eq, X_mul_pderiv_monomial, ← Finset.sum_smul, Nat.cast_smul_eq_nsmul]
def rho : Pl ι := ∑ i, X i * X i

variable (ι) in
/-- The polynomials of degree below `n`. -/
def Pn (n : ℕ) : Submodule ℝ (Pl ι) := .span ℝ ((fun s => monomial s 1) '' {s : ι →₀ ℕ | ∑ i, s i < n})
lemma Pn_mem {s : ι →₀ ℕ} {n} (h : ∑ i, s i < n) (c : ℝ) : monomial s c ∈ Pn ι n := by
  simpa [smul_monomial] using (Pn ι n).smul_mem c (Submodule.subset_span ⟨s, h, rfl⟩)
lemma Pn_ind {n} (A : Module.End ℝ (Pl ι)) (W : Submodule ℝ (Pl ι))
    (h : ∀ s : ι →₀ ℕ, ∑ i, s i < n → A (monomial s 1) ∈ W) {p} (hp : p ∈ Pn ι n) : A p ∈ W :=
  (Submodule.span_le (p := W.comap A)).2 (by rintro _ ⟨s, hs, rfl⟩; exact h s hs) hp
lemma Pn_mono {m n} (h : m ≤ n) : Pn ι m ≤ Pn ι n := fun _ => Pn_ind 1 _ fun _ hs => Pn_mem (hs.trans_le h) _
@[simp] lemma Pn_zero : Pn ι 0 = ⊥ := by simp [Pn]
lemma Pn_all (p : Pl ι) : ∃ n, p ∈ Pn ι n := by
  induction p using MvPolynomial.induction_on' with
  --> s : ι →₀ ℕ;  a : ℝ  ⊢ ∃ n, (monomial s) a ∈ Pn ι n
  | monomial s a => exact ⟨_, Pn_mem (Nat.lt_succ_self _) _⟩
  | add p q hp hq =>
    --> p q : MvPolynomial ι ℝ;  hp : ∃ n, p ∈ Pn ι n;  hq : ∃ n, q ∈ Pn ι n  ⊢ ∃ n, p + q ∈ Pn ι n
    obtain ⟨m, hm⟩ := hp; obtain ⟨n, hn⟩ := hq
    --> m : ℕ;  hm : p ∈ Pn ι m;  n : ℕ;  hn : q ∈ Pn ι n
    exact ⟨m + n, add_mem (Pn_mono (by omega) hm) (Pn_mono (by omega) hn)⟩
instance (n) : FiniteDimensional ℝ (Pn ι n) := by
  refine FiniteDimensional.span_of_finite ℝ (Set.Finite.image _ ((Finsupp.finite_of_degree_le n).subset ?_))
  --> ⊢ {s | ∑ i, s i < n} ⊆ {f | Finsupp.degree f ≤ n}
  intro s hs; /-> s : ι →₀ ℕ;  hs : s ∈ {s | ∑ i, s i < n}  ⊢ s ∈ {f | Finsupp.degree f ≤ n} -/ simpa [Finsupp.degree_eq_sum] using le_of_lt hs
lemma Pn_X {n p} (i : ι) (h : p ∈ Pn ι n) : X i * p ∈ Pn ι (n + 1) := by
  refine Pn_ind (LinearMap.mulLeft ℝ (X i)) _ (fun s hs => ?_) h
  --> s : ι →₀ ℕ;  hs : ∑ i, s i < n  ⊢ (LinearMap.mulLeft ℝ (X i)) ((monomial s) 1) ∈ Pn ι (n + 1)
  rw [LinearMap.mulLeft_apply, X, monomial_mul]
  --> ⊢ (monomial ((fun₀ | i => 1) + s)) (1 * 1) ∈ Pn ι (n + 1)
  exact Pn_mem (by simp [Finset.sum_add_distrib]; omega) _
lemma Pn_pd {n p} (i : ι) (h : p ∈ Pn ι n) : pderiv i p ∈ Pn ι (n - 1) := by
  refine Pn_ind (pderiv i).toLinearMap _ (fun s hs => ?_) h
  --> s : ι →₀ ℕ;  hs : ∑ i, s i < n  ⊢ ↑(pderiv i) ((monomial s) 1) ∈ Pn ι (n - 1)
  by_cases e : s i = 0
  --> e : s i = 0
  · simp [e]
  --> e : ¬s i = 0
  obtain ⟨t, rfl⟩ := le_iff_exists_add.1 (Finsupp.single_le_iff.2 (Nat.one_le_iff_ne_zero.2 e))
  --> t : ι →₀ ℕ;  hs : ∑ i_1, ((fun₀ | i => 1) + t) i_1 < n;  e : ¬((fun₀ | i => 1) + t) i = 0
  --> ⊢ ↑(pderiv i) ((monomial ((fun₀ | i => 1) + t)) 1) ∈ Pn ι (n - 1)
  rw [Derivation.coeFn_coe, pderiv_monomial, add_tsub_cancel_left]
  --> ⊢ (monomial t) (1 * ↑(((fun₀ | i => 1) + t) i)) ∈ Pn ι (n - 1)
  exact Pn_mem (by simp [Finset.sum_add_distrib] at hs; omega) _
lemma Pn_Nm {n : ℕ} {p} (h : p ∈ Pn ι (n + 1)) : Nm p - (n : ℝ) • p ∈ Pn ι n := by
  have h1 : Euler p - (n : ℝ) • p ∈ Pn ι n := by
    refine Pn_ind (Euler - (n : ℝ) • 1) _ (fun s hs => ?_) h
    --> s : ι →₀ ℕ;  hs : ∑ i, s i < n + 1  ⊢ (Euler - ↑n • 1) ((monomial s) 1) ∈ Pn ι n
    change Euler _ - (n : ℝ) • monomial s (1 : ℝ) ∈ _
    --> ⊢ Euler ((monomial s) 1) - ↑n • (monomial s) 1 ∈ Pn ι n
    rw [Euler_mono, ← sub_smul]
    --> ⊢ (↑(∑ i, s i) - ↑n) • (monomial s) 1 ∈ Pn ι n
    rcases Nat.lt_succ_iff_lt_or_eq.1 hs with e | e
    --> e : ∑ i, s i < n
    · exact Submodule.smul_mem _ _ (Pn_mem e _)
    --> e : ∑ i, s i = n
    · rw [e]; /-> ⊢ (↑n - ↑n) • (monomial s) 1 ∈ Pn ι n -/ simp
  have h2 : ∑ i, pderiv i (pderiv i p) ∈ Pn ι n := sum_mem fun i _ => Pn_mono (by omega) (Pn_pd i (Pn_pd i h))
  convert sub_mem h1 h2 using 1
  --> ⊢ Nm p - ↑n • p = Euler p - ↑n • p - ∑ i, (pderiv i) ((pderiv i) p)
  simp only [Nm, LinearMap.sum_apply, Ni_eq, Euler_eq, Finset.sum_sub_distrib]; /-> ⊢ ∑ x, X x * (pderiv x) p - ∑ x, (pderiv x) ((pderiv x) p) - ↑n • p = ∑ i, X i * (pderiv i) p - ↑n • p - ∑ x, (pderiv x) ((pderiv x) p) -/ abel

def perp (W : Submodule ℝ (Pl ι)) : Submodule ℝ (Pl ι) where
  carrier := {q | ∀ w ∈ W, gi (w * q) = 0}
  add_mem' ha hb w hw := by simp [mul_add, ha w hw, hb w hw]
  zero_mem' := by simp
  smul_mem' c q h w hw := by simp [h w hw]

lemma exists_frame (W : Submodule ℝ (Pl ι)) [FiniteDimensional ℝ W] :
    ∃ (n : ℕ) (e : Fin n → Pl ι), (∀ k, e k ∈ W) ∧ ∀ w ∈ W, ∑ k, gi (e k * w) • e k = w := by
  let A := L2 ∘ₗ (ev (ι := ι)).toLinearMap
  have hA p q : inner ℝ (A p) (A q) = gi (p * q) := by simp [A, L2_inner, gi_eq]
  let b := stdOrthonormalBasis ℝ (W.map A)
  choose e he hb using fun k => Submodule.mem_map.1 (b k).2
  --> e : Fin (Module.finrank ℝ ↥(Submodule.map A W)) → Pl ι
  --> he : ∀ (k : Fin (Module.finrank ℝ ↥(Submodule.map A W))), e k ∈ W
  --> hb : ∀ (k : Fin (Module.finrank ℝ ↥(Submodule.map A W))), A (e k) = ↑(b k)
  refine ⟨_, e, he, fun w hw => sub_eq_zero.1 (gi_zero ?_)⟩
  --> w : Pl ι;  hw : w ∈ W  ⊢ gi ((∑ k, gi (e k * w) • e k - w) * (∑ k, gi (e k * w) • e k - w)) = 0
  have := congrArg Subtype.val (b.sum_repr' ⟨A w, w, hw, rfl⟩)
  --> this : ↑(∑ i, inner ℝ (b i) ⟨A w, ⋯⟩ • b i) = ↑⟨A w, ⋯⟩
  simp only [Submodule.coe_sum, Submodule.coe_smul, Submodule.coe_inner, ← hb, hA] at this
  --> this : ∑ x, gi (e x * w) • A (e x) = A w
  rw [← hA]; /-> ⊢ inner ℝ (A (∑ k, gi (e k * w) • e k - w)) (A (∑ k, gi (e k * w) • e k - w)) = 0 -/ simp [this]

lemma exists_proj (W : Submodule ℝ (Pl ι)) [FiniteDimensional ℝ W] (f : Tm ι) :
    ∃ p ∈ W, ∀ w ∈ W, gi (w * p) = In (ev w * f) := by
  obtain ⟨n, e, he, h⟩ := exists_frame W
  --> n : ℕ;  e : Fin n → Pl ι;  he : ∀ (k : Fin n), e k ∈ W;  h : ∀ w ∈ W, ∑ k, gi (e k * w) • e k = w
  refine ⟨∑ k, In (ev (e k) * f) • e k, sum_mem fun k _ => W.smul_mem _ (he k), fun w hw => ?_⟩
  --> w : Pl ι;  hw : w ∈ W  ⊢ gi (w * ∑ k, In (ev (e k) * f) • e k) = In (ev w * f)
  conv_rhs => rw [← h w hw]
  --> ⊢ gi (w * ∑ k, In (ev (e k) * f) • e k) = In (ev (∑ k, gi (e k * w) • e k) * f)
  simp [Finset.mul_sum, Finset.sum_mul, mul_comm]

lemma exists_split (W : Submodule ℝ (Pl ι)) [FiniteDimensional ℝ W] (p : Pl ι) :
    ∃ q ∈ W, ∃ h ∈ perp W, p = q + h := by
  obtain ⟨q, hq, h⟩ := exists_proj W (ev p)
  --> q : Pl ι;  hq : q ∈ W;  h : ∀ w ∈ W, gi (w * q) = In (ev w * ev p)
  exact ⟨q, hq, p - q, fun w hw => by rw [mul_sub, map_sub, h w hw]; simp [gi_eq], by abel⟩

lemma Pn_Nm' {n : ℕ} {p} (h : p ∈ Pn ι n) : Nm p ∈ Pn ι n := by
  simpa using add_mem (Pn_Nm (Pn_mono n.le_succ h)) ((Pn ι n).smul_mem (n : ℝ) h)

lemma Pn_top {n : ℕ} {p} (hp : p ∈ Pn ι (n + 1)) :
    ∃ q ∈ Pn ι n, ∃ h ∈ perp (Pn ι n), Nm h = (n : ℝ) • h ∧ p = q + h := by
  obtain ⟨q, hq, h, hh, rfl⟩ := exists_split (Pn ι n) p
  --> q : Pl ι;  hq : q ∈ Pn ι n;  h : Pl ι;  hh : h ∈ perp (Pn ι n);  hp : q + h ∈ Pn ι (n + 1)
  --> ⊢ ∃ q_1 ∈ Pn ι n, ∃ h_1 ∈ perp (Pn ι n), Nm h_1 = ↑n • h_1 ∧ q + h = q_1 + h_1
  have := Pn_Nm ((Submodule.add_mem_iff_right _ (Pn_mono n.le_succ hq)).1 hp)
  --> this : Nm h - ↑n • h ∈ Pn ι n
  refine ⟨q, hq, h, hh, sub_eq_zero.1 (gi_zero ?_), rfl⟩
  --> ⊢ gi ((Nm h - ↑n • h) * (Nm h - ↑n • h)) = 0
  rw [mul_sub, map_sub, Nm_symm, hh _ (Pn_Nm' this), mul_smul_comm, map_smul, hh _ this]; /-> ⊢ 0 - ↑n • 0 = 0 -/ simp

lemma Nm_gap {n : ℕ} {p} (hp : p ∈ perp (Pn ι n)) : n * gi (p * p) ≤ gi (p * Nm p) := by
  obtain ⟨m, hm⟩ := Pn_all p
  --> m : ℕ;  hm : p ∈ Pn ι m
  induction m generalizing p with
  --> hm : p ∈ Pn ι 0
  | zero => simp_all
  | succ m ih =>
    --> ih : ∀ {p : Pl ι}, p ∈ perp (Pn ι n) → p ∈ Pn ι m → ↑n * gi (p * p) ≤ gi (p * Nm p)
    --> hm : p ∈ Pn ι (m + 1)
    rcases lt_or_ge m n with e | e
    --> e : m < n
    · simp [gi_zero (hp p (Pn_mono e hm))]
    --> e : n ≤ m
    obtain ⟨q, hq, h, hh, hN, rfl⟩ := Pn_top hm
    --> q : Pl ι;  hq : q ∈ Pn ι m;  h : Pl ι;  hh : h ∈ perp (Pn ι m);  hN : Nm h = ↑m • h
    --> hp : q + h ∈ perp (Pn ι n);  hm : q + h ∈ Pn ι (m + 1)
    --> ⊢ ↑n * gi ((q + h) * (q + h)) ≤ gi ((q + h) * Nm (q + h))
    have := ih ((Submodule.add_mem_iff_left (perp (Pn ι n)) (y := h) fun w hw => hh w (Pn_mono e hw)).1 hp) hq
    --> this : ↑n * gi (q * q) ≤ gi (q * Nm q)
    simp only [map_add, hN, mul_add, add_mul, mul_smul_comm, map_smul, mul_comm h q, mul_comm h (Nm q), hh _ hq,
      hh _ (Pn_Nm' hq), smul_eq_mul]
    --> ⊢ ↑n * gi (q * q) + ↑n * 0 + (↑n * 0 + ↑n * gi (h * h)) ≤ gi (q * Nm q) + 0 + (↑m * 0 + ↑m * gi (h * h))
    nlinarith [gi_sq h, (Nat.cast_le (α := ℝ)).2 e]

/-- Truncation below degree `n`. -/
def trunc (n : ℕ) (f : Tm ι) : Pl ι := (exists_proj (Pn ι n) f).choose
lemma trunc_mem (n) (f : Tm ι) : trunc n f ∈ Pn ι n := (exists_proj (Pn ι n) f).choose_spec.1
lemma trunc_perp (n) (f : Tm ι) {w} (h : w ∈ Pn ι n) : In (ev w * (f - ev (trunc n f))) = 0 := by
  rw [mul_sub, map_sub, ← (exists_proj (Pn ι n) f).choose_spec.2 w h]; /-> ⊢ gi (w * ⋯.choose) - In (ev w * ev (trunc n f)) = 0 -/ simp [gi_eq, trunc]

lemma trunc_pd (n i) (f : Tm ι) : pderiv i (trunc n f) = trunc (n - 1) (Dv i f) := by
  have hw := sub_mem (Pn_pd i (trunc_mem n f)) (trunc_mem (n - 1) (Dv i f))
  --> hw : (pderiv i) (trunc n f) - trunc (n - 1) ((Dv i) f) ∈ Pn ι (n - 1)
  rcases n with _ | n
  --> hw : (pderiv i) (trunc 0 f) - trunc (0 - 1) ((Dv i) f) ∈ Pn ι (0 - 1)
  --> ⊢ (pderiv i) (trunc 0 f) = trunc (0 - 1) ((Dv i) f)
  · simpa [sub_eq_zero] using hw
  --> hw : (pderiv i) (trunc (n + 1) f) - trunc (n + 1 - 1) ((Dv i) f) ∈ Pn ι (n + 1 - 1)
  --> ⊢ (pderiv i) (trunc (n + 1) f) = trunc (n + 1 - 1) ((Dv i) f)
  suffices h : ∀ w ∈ Pn ι n, gi (w * (pderiv i (trunc (n + 1) f) - trunc n (Dv i f))) = 0 from
    sub_eq_zero.1 (gi_zero (h _ hw))
  --> ⊢ ∀ w ∈ Pn ι n, gi (w * ((pderiv i) (trunc (n + 1) f) - trunc n ((Dv i) f))) = 0
  intro w hw
  --> w : Pl ι;  hw : w ∈ Pn ι n
  have h1 := In_Dv i (ev w * (f - ev (trunc (n + 1) f)))
  --> h1 : In ((Dv i) (ev w * (f - ev (trunc (n + 1) f)))) = In (Xv i * (ev w * (f - ev (trunc (n + 1) f))))
  rw [Dv_mul, map_add, Dv_ev, trunc_perp _ _ (Pn_mono (by omega) (Pn_pd i hw)), ← mul_assoc, ← ev_X,
    ← map_mul, trunc_perp _ _ (Pn_X i hw)] at h1
  --> h1 : 0 + In (ev w * (Dv i) (f - ev (trunc (n + 1) f))) = 0
  have h2 := trunc_perp n (Dv i f) hw
  --> h2 : In (ev w * ((Dv i) f - ev (trunc n ((Dv i) f)))) = 0
  simp only [gi_eq, map_mul, map_sub, mul_sub, Dv_ev] at *
  --> h1 : 0 + (In (ev w * (Dv i) f) - In (ev w * ev ((pderiv i) (trunc (n + 1) f)))) = 0
  --> h2 : In (ev w * (Dv i) f) - In (ev w * ev (trunc n ((Dv i) f))) = 0
  --> ⊢ In (ev w * ev ((pderiv i) (trunc (n + 1) f))) - In (ev w * ev (trunc n ((Dv i) f))) = 0
  linarith

def Small (h : ℕ → Tm ι) : Prop := Tendsto (fun n => L2 (h n)) atTop (𝓝 0)
lemma L2_norm (f : Tm ι) : ‖L2 f‖ ^ 2 = In (f * f) := by rw [← L2_inner, real_inner_self_eq_norm_sq]

lemma trunc_small (f : Tm ι) : Small fun n => f - ev (trunc n f) := by
  refine Metric.tendsto_atTop.2 fun ε hε => ?_
  --> ε : ℝ;  hε : ε > 0  ⊢ ∃ N, ∀ n ≥ N, dist (L2 ((fun n => f - ev (trunc n f)) n)) 0 < ε
  obtain ⟨p, hp⟩ := poly_dense f hε
  --> p : Pl ι;  hp : ‖L2 (f - ev p)‖ < ε
  obtain ⟨m, hm⟩ := Pn_all p
  --> m : ℕ;  hm : p ∈ Pn ι m
  refine ⟨m, fun n hn => lt_of_le_of_lt ?_ hp⟩
  --> n : ℕ;  hn : n ≥ m  ⊢ dist (L2 ((fun n => f - ev (trunc n f)) n)) 0 ≤ ‖L2 (f - ev p)‖
  have := trunc_perp n f (sub_mem (trunc_mem n f) (Pn_mono hn hm))
  --> this : In (ev (trunc n f - p) * (f - ev (trunc n f))) = 0
  rw [← L2_inner] at this
  --> this : inner ℝ (L2 (ev (trunc n f - p))) (L2 (f - ev (trunc n f))) = 0
  have := norm_add_sq_eq_norm_sq_add_norm_sq_real this
  --> this : ‖L2 (ev (trunc n f - p)) + L2 (f - ev (trunc n f))‖ * ‖L2 (ev (trunc n f - p)) + L2 (f - ev (trunc n f))‖ = ‖L2 (ev (trunc n f - p))‖ * ‖L2 (ev (trunc n f - p))‖ + ‖L2 (f - ev (trunc n f))‖ * ‖L2 (f - ev (trunc n f))‖
  rw [← map_add, map_sub ev, sub_add_sub_cancel'] at this
  --> this : ‖L2 (f - ev p)‖ * ‖L2 (f - ev p)‖ = ‖L2 (ev (trunc n f) - ev p)‖ * ‖L2 (ev (trunc n f) - ev p)‖ + …
  rw [dist_zero_right]
  --> ⊢ ‖L2 ((fun n => f - ev (trunc n f)) n)‖ ≤ ‖L2 (f - ev p)‖
  exact (mul_self_le_mul_self_iff (norm_nonneg _) (norm_nonneg _)).2 (this ▸ le_add_of_nonneg_left (mul_self_nonneg _))

lemma Xv_bound (i : ι) (h : Tm ι) : ‖L2 (Xv i * h)‖ ≤ 2 * (‖L2 h‖ + ‖L2 (Dv i h)‖) := by
  have h1 := In_Dv i (Xv i * h * h)
  --> h1 : In ((Dv i) (Xv i * h * h)) = In (Xv i * (Xv i * h * h))
  have h2 : In (Dv i (Xv i * h * h)) ≤ In (h * h + (1 / 2 : ℝ) • (Xv i * h * (Xv i * h)) + (2 : ℝ) • (Dv i h * Dv i h)) :=
    In_mono fun x => by simp [Dv_mul, Dv_Xv]; /-> x : ι → ℝ  ⊢ ((val x) h + x i * (val x) ((Dv i) h)) * (val x) h + x i * (val x) h * (val x) ((Dv i) h) ≤ (val x) h * (val x) h + 2⁻¹ * (x i * (val x) h * (x i * (val x) h)) + 2 * ((val x) ((Dv i) h) * (val x) ((Dv i) h)) -/ nlinarith [sq_nonneg (x i * val x h - 2 * val x (Dv i h))]
  rw [show Xv i * (Xv i * h * h) = Xv i * h * (Xv i * h) by ring] at h1
  --> h1 : In ((Dv i) (Xv i * h * h)) = In (Xv i * h * (Xv i * h))
  simp only [h1, map_add, map_smul, ← L2_norm, smul_eq_mul] at h2
  --> h2 : ‖L2 (Xv i * h)‖ ^ 2 ≤ ‖L2 h‖ ^ 2 + 1 / 2 * ‖L2 (Xv i * h)‖ ^ 2 + 2 * ‖L2 ((Dv i) h)‖ ^ 2
  refine le_of_sq_le_sq ?_ (by positivity)
  --> ⊢ ‖L2 (Xv i * h)‖ ^ 2 ≤ (2 * (‖L2 h‖ + ‖L2 ((Dv i) h)‖)) ^ 2
  nlinarith [mul_nonneg (norm_nonneg (L2 h)) (norm_nonneg (L2 (Dv i h))), sq_nonneg ‖L2 h‖]

def SmallK : ℕ → (ℕ → Tm ι) → Prop
  | 0, _ => True
  | k + 1, h => Small h ∧ ∀ i, SmallK k fun n => Dv i (h n)
lemma SmallK.pred {k} {h : ℕ → Tm ι} (H : SmallK (k + 1) h) : SmallK k h := by
  induction k generalizing h with
  --> H : SmallK (0 + 1) h  ⊢ SmallK 0 h
  | zero => trivial
  --> ih : ∀ {h : ℕ → Tm ι}, SmallK (k + 1) h → SmallK k h;  H : SmallK (k + 1 + 1) h  ⊢ SmallK (k + 1) h
  | succ k ih => exact ⟨H.1, fun i => ih (H.2 i)⟩
lemma SmallK.lin {k} {g h : ℕ → Tm ι} (G : SmallK k g) (H : SmallK k h) (a b : ℝ) :
    SmallK k fun n => a • g n + b • h n := by
  induction k generalizing g h with
  --> G : SmallK 0 g;  H : SmallK 0 h  ⊢ SmallK 0 fun n => a • g n + b • h n
  | zero => trivial
  | succ k ih =>
    --> ih : ∀ {g h : ℕ → Tm ι}, SmallK k g → SmallK k h → SmallK k fun n => a • g n + b • h n
    --> G : SmallK (k + 1) g;  H : SmallK (k + 1) h  ⊢ SmallK (k + 1) fun n => a • g n + b • h n
    exact ⟨by simpa [Small] using (G.1.const_smul a).add (H.1.const_smul b), fun i => by simpa using ih (G.2 i) (H.2 i)⟩
lemma SmallK.mulX {k} {h : ℕ → Tm ι} (H : SmallK (k + 1) h) (j : ι) : SmallK k fun n => Xv j * h n := by
  induction k generalizing h with
  --> H : SmallK (0 + 1) h  ⊢ SmallK 0 fun n => Xv j * h n
  | zero => trivial
  | succ k ih =>
    --> ih : ∀ {h : ℕ → Tm ι}, SmallK (k + 1) h → SmallK k fun n => Xv j * h n;  H : SmallK (k + 1 + 1) h
    --> ⊢ SmallK (k + 1) fun n => Xv j * h n
    refine ⟨squeeze_zero_norm (fun n => Xv_bound j (h n)) ?_, fun i => ?_⟩
    --> ⊢ Tendsto (fun n => 2 * (‖L2 (h n)‖ + ‖L2 ((Dv j) (h n))‖)) atTop (𝓝 0)
    · simpa using (H.1.norm.add (H.2 j).1.norm).const_mul 2
    --> i : ι  ⊢ SmallK k fun n => (Dv i) ((fun n => Xv j * h n) n)
    · simpa [Dv_mul, Dv_Xv] using H.pred.pred.lin (ih (H.2 i)) (if j = i then 1 else 0) 1
lemma trunc_smallK (k) (f : Tm ι) (c) : SmallK k fun n => f - ev (trunc (n - c) f) := by
  induction k generalizing f c with
  --> ⊢ SmallK 0 fun n => f - ev (trunc (n - c) f)
  | zero => trivial
  | succ k ih =>
    --> ih : ∀ (f : Tm ι) (c : ℕ), SmallK k fun n => f - ev (trunc (n - c) f)
    --> ⊢ SmallK (k + 1) fun n => f - ev (trunc (n - c) f)
    exact ⟨(trunc_small f).comp (tendsto_sub_atTop_nat c), fun i => by
      --> i : ι  ⊢ SmallK k fun n => (Dv i) ((fun n => f - ev (trunc (n - c) f)) n)
      simpa [Dv_ev, trunc_pd, Nat.sub_sub] using ih (Dv i f) (c + 1)⟩
lemma trunc_mul (f : Tm ι) (U : Pl ι) (k) : SmallK k fun n => ev U * (f - ev (trunc n f)) := by
  induction U using MvPolynomial.induction_on generalizing k with
  --> a : ℝ  ⊢ SmallK k fun n => ev (C a) * (f - ev (trunc n f))
  | C a => simpa [Algebra.smul_def] using (trunc_smallK k f 0).lin (trunc_smallK k f 0) a 0
  --> p q : MvPolynomial ι ℝ;  hp : ∀ (k : ℕ), SmallK k fun n => ev p * (f - ev (trunc n f))
  --> hq : ∀ (k : ℕ), SmallK k fun n => ev q * (f - ev (trunc n f))
  --> ⊢ SmallK k fun n => ev (p + q) * (f - ev (trunc n f))
  | add p q hp hq => simpa [add_mul] using (hp k).lin (hq k) 1 1
  --> p : MvPolynomial ι ℝ;  j : ι;  h : ∀ (k : ℕ), SmallK k fun n => ev p * (f - ev (trunc n f))
  --> ⊢ SmallK k fun n => ev (p * X j) * (f - ev (trunc n f))
  | mul_X p j h => simpa [mul_assoc, mul_left_comm] using (h (k + 1)).mulX j

lemma In_tendsto {f g : Tm ι} {a b : ℕ → Tm ι} (ha : Small fun n => f - a n) (hb : Small fun n => g - b n) :
    Tendsto (fun n => In (a n * b n)) atTop (𝓝 (In (f * g))) := by
  simpa [L2_inner] using (ha.const_sub (L2 f)).inner (𝕜 := ℝ) (hb.const_sub (L2 g))

/-- The derivative of `f * gs`, over `gs`. -/
def dl (i : ι) : Module.End ℝ (Tm ι) := Dv i - (1 / 2 : ℝ) • LinearMap.mulLeft ℝ (Xv i)
lemma dl_eq (i : ι) (f) : dl i f = Dv i f - (1 / 2 : ℝ) • (Xv i * f) := rfl
lemma In_dl (i : ι) (f g) : In (f * dl i g) = -In (dl i f * g) := by
  have := In_Dv i (f * g)
  --> this : In ((Dv i) (f * g)) = In (Xv i * (f * g))
  simp [dl_eq, Dv_mul, mul_sub, sub_mul, mul_assoc, mul_left_comm f] at *; /-> this : In ((Dv i) f * g) + In (f * (Dv i) g) = In (Xv i * (f * g))  ⊢ In (f * (Dv i) g) - 2⁻¹ * In (Xv i * (f * g)) = 2⁻¹ * In (Xv i * (f * g)) - In ((Dv i) f * g) -/ linarith

/-- The Hamiltonian `-w Δ + V` on `f * gs`, over `gs`. -/
def Ht (w : ℝ) (V : Pl ι) : Module.End ℝ (Tm ι) := LinearMap.mulLeft ℝ (ev V) - w • ∑ i, dl i * dl i
lemma Ht_eq (w V) (f : Tm ι) : Ht w V f = ev V * f - w • ∑ i, dl i (dl i f) := by simp [Ht]
lemma In_Ht (w V) (f g : Tm ι) : In (f * Ht w V g) = In (w • ∑ i, dl i f * dl i g + ev V * (f * g)) := by
  simp [Ht_eq, mul_sub, Finset.mul_sum, In_dl _ f, mul_left_comm f, add_comm]
lemma Ht_symm (w V) (f g : Tm ι) : In (f * Ht w V g) = In (g * Ht w V f) := by
  rw [In_Ht, In_Ht]; /-> ⊢ In (w • ∑ i, (dl i) f * (dl i) g + ev V * (f * g)) = In (w • ∑ i, (dl i) g * (dl i) f + ev V * (g * f)) -/ simp only [mul_comm]
def Up (w : ℝ) (V : Pl ι) : Pl ι := V + w • ∑ i, ((1 / 2 : ℝ) • 1 - (1 / 4 : ℝ) • (X i * X i))
lemma Ht_eq' (w V) (f : Tm ι) : Ht w V f = w • ∑ i, (Xv i * Dv i f - Dv i (Dv i f)) + ev (Up w V) * f := by
  have (i : ι) : dl i (dl i f) = -((Xv i * Dv i f - Dv i (Dv i f)) + ev ((1 / 2 : ℝ) • 1 - (1 / 4 : ℝ) • (X i * X i)) * f) := by
    ext x; simp [dl_eq, Dv_mul, Dv_Xv]; /-> x : ι → ℝ  ⊢ (val x) ((Dv i) ((Dv i) f)) - (2⁻¹ * (val x) f + 2⁻¹ * (x i * (val x) ((Dv i) f))) - 2⁻¹ * (x i * ((val x) ((Dv i) f) - 2⁻¹ * (x i * (val x) f))) = -((2⁻¹ - 4⁻¹ * (x i * x i)) * (val x) f) + ((val x) ((Dv i) ((Dv i) f)) - x i * (val x) ((Dv i) f)) -/ ring
  simp only [Ht_eq, this, Up, map_add, map_smul, map_sum, Finset.sum_neg_distrib, Finset.sum_add_distrib, ← Finset.sum_mul]
  --> ⊢ ev V * f - w • -(∑ x, (Xv x * (Dv x) f - (Dv x) ((Dv x) f)) + (∑ i, ev ((1 / 2) • 1 - (1 / 4) • (X i * X i))) * f) = w • ∑ x, (Xv x * (Dv x) f - (Dv x) ((Dv x) f)) + (ev V + w • ∑ x, ev ((1 / 2) • 1 - (1 / 4) • (X x * X x))) * f
  simp only [Algebra.smul_def]; /-> ⊢ ev V * f - (algebraMap ℝ (Tm ι)) w * -(… + (∑ x, ev ((algebraMap ℝ (Pl ι)) (1 / 2) * 1 - (algebraMap ℝ (MvPolynomial ι ℝ)) (1 / 4) * (X x * X x))) * f) = (algebraMap ℝ (Tm ι)) w * … + (ev V + (algebraMap ℝ (Tm ι)) w * ∑ x, ev ((algebraMap ℝ (Pl ι)) (1 / 2) * 1 - (algebraMap ℝ (MvPolynomial ι ℝ)) (1 / 4) * (X x * X x))) * f -/ ring
def Hp (w : ℝ) (V : Pl ι) : Module.End ℝ (Pl ι) := w • Nm + LinearMap.mulLeft ℝ (Up w V)
lemma Hp_eq (w V) (p : Pl ι) : Hp w V p = w • Nm p + Up w V * p := rfl
lemma ev_Hp (w V) (p : Pl ι) : ev (Hp w V p) = Ht w V (ev p) := by
  simp [Ht_eq', Hp_eq, Nm, Ni_eq, Dv_ev]
lemma Hp_symm (w V) (p q : Pl ι) : gi (p * Hp w V q) = gi (Hp w V p * q) := by
  rw [mul_comm _ q]; simp only [gi_eq, map_mul, ev_Hp]; /-> ⊢ In (ev p * (Ht w V) (ev q)) = In (ev q * (Ht w V) (ev p)) -/ exact Ht_symm ..
lemma In_Ht' (w V) (f : Tm ι) : In (f * Ht w V f) = w * ∑ i, In (Dv i f * Dv i f) + In (f * (ev (Up w V) * f)) := by
  simp only [Ht_eq', mul_add, map_add, mul_smul_comm, map_smul, smul_eq_mul, Finset.mul_sum _ _ f, map_sum]
  --> ⊢ w * ∑ x, In (f * (Xv x * (Dv x) f - (Dv x) ((Dv x) f))) + In (f * (ev (Up w V) * f)) = …
  congr 3; ext i
  --> i : ι  ⊢ In (f * (Xv i * (Dv i) f - (Dv i) ((Dv i) f))) = In ((Dv i) f * (Dv i) f)
  have := In_Dv i (f * Dv i f)
  --> this : In ((Dv i) (f * (Dv i) f)) = In (Xv i * (f * (Dv i) f))
  rw [Dv_mul, map_add, mul_left_comm] at this
  --> this : In ((Dv i) f * (Dv i) f) + In (f * (Dv i) ((Dv i) f)) = In (f * (Xv i * (Dv i) f))
  rw [mul_sub, map_sub]; /-> ⊢ In (f * (Xv i * (Dv i) f)) - In (f * (Dv i) ((Dv i) f)) = In ((Dv i) f * (Dv i) f) -/ linarith

/-- An inequality for every truncation holds for the function itself. -/
lemma of_trunc (w V) (f : Tm ι) (χ : Pl ι) (E c : ℝ)
    (h : ∀ n, E * gi (trunc n f * trunc n f) + c * gi (χ * trunc n f) ^ 2 ≤ gi (trunc n f * Hp w V (trunc n f))) :
    E * In (f * f) + c * In (ev χ * f) ^ 2 ≤ In (f * Ht w V f) := by
  simp only [gi_eq, map_mul, ev_Hp, In_Ht'] at h ⊢
  --> h : ∀ (n : ℕ), E * In (ev (trunc n f) * ev (trunc n f)) + c * In (ev χ * ev (trunc n f)) ^ 2 ≤ w * ∑ i, In ((Dv i) (ev (trunc n f)) * (Dv i) (ev (trunc n f))) + In (ev (trunc n f) * (ev (Up w V) * ev (trunc n f)))
  --> ⊢ E * In (f * f) + c * In (ev χ * f) ^ 2 ≤ w * ∑ i, In ((Dv i) f * (Dv i) f) + In (f * (ev (Up w V) * f))
  have h0 := trunc_small f
  --> h0 : Small fun n => f - ev (trunc n f)
  have h1 i : Small fun n => Dv i f - Dv i (ev (trunc n f)) := by simpa using ((trunc_smallK 2 f 0).2 i).1
  have h2 : Small fun n => ev (Up w V) * f - ev (Up w V) * ev (trunc n f) := by
    simpa [mul_sub] using (trunc_mul f (Up w V) 1).1
  have h3 : Small fun _ => ev χ - ev χ := by simp [Small]
  --> h3 : Small fun x => ev χ - ev χ
  exact le_of_tendsto_of_tendsto' (((In_tendsto h0 h0).const_mul E).add (((In_tendsto h3 h0).pow 2).const_mul c))
    (((tendsto_finsetSum _ fun i _ => In_tendsto (h1 i) (h1 i)).const_mul w).add (In_tendsto h0 h2)) h

/-- A space of polynomials that contains 1, and that the parts of the Hamiltonian preserve. -/
structure Sector (V : Pl ι) (S : Submodule ℝ (Pl ι)) : Prop where
  one : 1 ∈ S
  num : ∀ p ∈ S, Nm p ∈ S
  rho : ∀ p ∈ S, rho * p ∈ S
  pot : ∀ p ∈ S, V * p ∈ S
variable {V : Pl ι} {S : Submodule ℝ (Pl ι)} {w : ℝ}

lemma Up_eq (w) (V : Pl ι) : Up w V = V + (w * Fintype.card ι / 2) • 1 - (w / 4) • rho := by
  simp only [Up, rho, Finset.sum_sub_distrib, ← Finset.smul_sum, Finset.sum_const, Finset.card_univ]; /-> ⊢ V + w • ((1 / 2) • Fintype.card ι • 1 - (1 / 4) • ∑ x, X x * X x) = V + (w * ↑(Fintype.card ι) / 2) • 1 - (w / 4) • ∑ i, X i * X i -/ module
lemma Sector.ham (hS : Sector V S) (w) {p} (hp : p ∈ S) : Hp w V p ∈ S := by
  simp only [Hp_eq, Up_eq, sub_mul, add_mul, smul_mul_assoc, one_mul]
  --> ⊢ w • Nm p + (V * p + (w * ↑(Fintype.card ι) / 2) • p - (w / 4) • (Boot.rho * p)) ∈ S
  exact add_mem (S.smul_mem _ (hS.num p hp)) (sub_mem (add_mem (hS.pot p hp) (S.smul_mem _ hp)) (S.smul_mem _ (hS.rho p hp)))

lemma Sector.split (hS : Sector V S) {n p} (hp : p ∈ Pn ι n) : ∃ s ∈ S, ∃ q ∈ perp S, q ∈ Pn ι n ∧ p = s + q := by
  obtain ⟨s, hs, q, hq, rfl⟩ := exists_split (S ⊓ Pn ι n) p
  --> s : Pl ι;  hs : s ∈ S ⊓ Pn ι n;  q : Pl ι;  hq : q ∈ perp (S ⊓ Pn ι n);  hp : s + q ∈ Pn ι n
  --> ⊢ ∃ s_1 ∈ S, ∃ q_1 ∈ perp S, q_1 ∈ Pn ι n ∧ s + q = s_1 + q_1
  have hqn := (Submodule.add_mem_iff_right _ hs.2).1 hp
  --> hqn : q ∈ Pn ι n
  refine ⟨s, hs.1, q, fun v hv => ?_, hqn, rfl⟩
  --> v : Pl ι;  hv : v ∈ S  ⊢ gi (v * q) = 0
  obtain ⟨m, hm⟩ := Pn_all v
  --> m : ℕ;  hm : v ∈ Pn ι m
  induction m generalizing v with
  --> hm : v ∈ Pn ι 0
  | zero => exact hq v ⟨hv, Pn_mono (by omega) hm⟩
  | succ m ih =>
    --> ih : ∀ v ∈ S, v ∈ Pn ι m → gi (v * q) = 0;  hm : v ∈ Pn ι (m + 1)
    rcases lt_or_ge m n with e | e
    --> e : m < n
    · exact hq v ⟨hv, Pn_mono e hm⟩
    --> e : n ≤ m
    obtain ⟨r, hr, h, hh, hN, rfl⟩ := Pn_top hm
    --> r : Pl ι;  hr : r ∈ Pn ι m;  h : Pl ι;  hh : h ∈ perp (Pn ι m);  hN : Nm h = ↑m • h;  hv : r + h ∈ S
    --> hm : r + h ∈ Pn ι (m + 1)  ⊢ gi ((r + h) * q) = 0
    have key : ∀ k ≤ m, ∀ r ∈ Pn ι k, r + h ∈ S → h ∈ S := by
      intro k
      --> k : ℕ  ⊢ k ≤ m → ∀ r ∈ Pn ι k, r + h ∈ S → h ∈ S
      induction k with
      --> ⊢ 0 ≤ m → ∀ r ∈ Pn ι 0, r + h ∈ S → h ∈ S
      | zero => simp
      | succ k ih =>
        --> ih : k ≤ m → ∀ r ∈ Pn ι k, r + h ∈ S → h ∈ S  ⊢ k + 1 ≤ m → ∀ r ∈ Pn ι (k + 1), r + h ∈ S → h ∈ S
        intro hk r hr hv
        --> hr✝ : r✝ ∈ Pn ι m;  hv✝ : r✝ + h ∈ S;  hm : r✝ + h ∈ Pn ι (m + 1);  hk : k + 1 ≤ m
        --> hr : r ∈ Pn ι (k + 1)
        have : (m - k : ℝ) ≠ 0 := sub_ne_zero.2 (by norm_cast; /-> ⊢ ¬m = k -/ omega)
        refine ih (by omega) _ (Submodule.smul_mem _ (m - k : ℝ)⁻¹ (Pn_Nm hr)) ?_
        --> ⊢ (↑m - ↑k)⁻¹ • (Nm r - ↑k • r) + h ∈ S
        convert S.smul_mem (m - k : ℝ)⁻¹ (sub_mem (hS.num _ hv) (S.smul_mem (k : ℝ) hv)) using 1
        --> ⊢ (↑m - ↑k)⁻¹ • (Nm r - ↑k • r) + h = (↑m - ↑k)⁻¹ • (Nm (r + h) - ↑k • (r + h))
        rw [map_add, hN]; /-> ⊢ (↑m - ↑k)⁻¹ • (Nm r - ↑k • r) + h = (↑m - ↑k)⁻¹ • (Nm r + ↑m • h - ↑k • (r + h)) -/ match_scalars <;> field_simp
    rw [add_mul, map_add, ih r ((Submodule.add_mem_iff_left _ (key m le_rfl r hr hv)).1 hv) hr, mul_comm,
      hh q (Pn_mono e hqn), add_zero]

def scale (t : ℝ) : Pl ι →ₐ[ℝ] Pl ι := aeval fun i => t • X i
lemma eval_scale (t : ℝ) (x : ι → ℝ) (p) : eval x (scale t p) = eval (t • x) p := by
  induction p using MvPolynomial.induction_on <;> simp_all [scale, -aeval_eq_bind₁, mul_left_comm]
lemma scale_mem {W : Submodule ℝ (Pl ι)} (h : ∀ p ∈ W, Euler p ∈ W) (t : ℝ) {p} (hp : p ∈ W) : scale t p ∈ W := by
  obtain ⟨n, hn⟩ := Pn_all p
  --> n : ℕ;  hn : p ∈ Pn ι n
  let F := Lagrange.interpolate (Finset.range n) (fun k : ℕ => (k : ℝ)) fun k => t ^ k
  have : scale t p - Polynomial.aeval Euler F p ∈ (⊥ : Submodule ℝ (Pl ι)) := by
    refine Pn_ind ((scale t).toLinearMap - Polynomial.aeval Euler F) _ (fun s hs => ?_) hn
    --> s : ι →₀ ℕ;  hs : ∑ i, s i < n
    --> ⊢ ((scale t).toLinearMap - (Polynomial.aeval Euler) F) ((monomial s) 1) ∈ ⊥
    rw [Submodule.mem_bot, LinearMap.sub_apply, sub_eq_zero,
      Module.End.aeval_apply_of_hasEigenvector ⟨Module.End.mem_eigenspace_iff.2 (Euler_mono s), by simp⟩,
      Lagrange.eval_interpolate_at_node (v := fun k : ℕ => (k : ℝ)) _ Nat.cast_injective.injOn (Finset.mem_range.2 hs)]
    --> ⊢ (scale t).toLinearMap ((monomial s) 1) = (t ^ ∑ i, s i) • (monomial s) 1
    refine MvPolynomial.funext fun x => ?_
    --> x : ι → ℝ
    --> ⊢ (eval x) ((scale t).toLinearMap ((monomial s) 1)) = (eval x) ((t ^ ∑ i, s i) • (monomial s) 1)
    simp [eval_scale, eval_monomial, mul_pow, Finset.prod_mul_distrib, Finset.prod_pow_eq_pow_sum]
  rw [Submodule.mem_bot, sub_eq_zero] at this
  --> this : (scale t) p = ((Polynomial.aeval Euler) F) p
  rw [this]; /-> ⊢ ((Polynomial.aeval Euler) F) p ∈ W -/ exact Polynomial.aeval_apply_smul_mem_of_le_comap hp F Euler h

lemma Euler_mem {W : Submodule ℝ (Pl ι)} (h1 : ∀ p ∈ W, Nm p ∈ W) (h2 : ∀ p ∈ W, rho * p ∈ W) (p) (hp : p ∈ W) :
    Euler p ∈ W := by
  have d (i : ι) : pderiv i (rho : Pl ι) = X i + X i := by
    simp [rho, Pi.single_apply, Finset.sum_add_distrib]
  have (i : ι) : Ni i (rho * p) = rho * Ni i p + (2 : ℝ) • (X i * X i * p) - (2 : ℝ) • p - (4 : ℝ) • (X i * pderiv i p) := by
    simp only [Ni_eq, pderiv_mul, d, map_add, pderiv_X_self]; simp only [Algebra.smul_def, map_ofNat]; /-> ⊢ X i * ((X i + X i) * p + rho * (pderiv i) p) - ((1 + 1) * p + (X i + X i) * (pderiv i) p + ((X i + X i) * (pderiv i) p + rho * (pderiv i) ((pderiv i) p))) = rho * (X i * (pderiv i) p - (pderiv i) ((pderiv i) p)) + 2 * (X i * X i * p) - 2 * p - 4 * (X i * (pderiv i) p) -/ ring
  have : Nm (rho * p) = rho * Nm p + (2 : ℝ) • (rho * p) - ∑ _i : ι, (2 : ℝ) • p - (4 : ℝ) • Euler p := by
    simp only [Nm, LinearMap.sum_apply, this, Finset.sum_sub_distrib, Finset.sum_add_distrib, ← Finset.smul_sum,
      ← Finset.mul_sum, ← Finset.sum_mul, Euler_eq]; /-> ⊢ rho * ∑ i, (Ni i) p + 2 • ((∑ i, X i * X i) * p) - 2 • ∑ x, p - 4 • ∑ x, X x * (pderiv x) p = rho * ∑ d, (Ni d) p + 2 • (rho * p) - 2 • ∑ x, p - 4 • ∑ i, X i * (pderiv i) p -/ rfl
  refine (W.smul_mem_iff (four_ne_zero (α := ℝ))).1 ((W.sub_mem_iff_right ?_).1 (this ▸ h1 _ (h2 p hp)))
  --> ⊢ rho * Nm p + 2 • (rho * p) - ∑ _i, 2 • p ∈ W
  exact sub_mem (add_mem (h2 _ (h1 p hp)) (W.smul_mem _ (h2 p hp))) (sum_mem fun _ _ => W.smul_mem _ hp)

lemma In_scale {t : ℝ} (p : Pl ι) (f : Tm ι) (h : ∀ x, val x f * gs x ^ 2 = eval (t • x) p * gs (t • x) ^ 2) :
    In f = |(t ^ Module.finrank ℝ (ι → ℝ))⁻¹| * gi p := by
  simp only [gi_eq, In_eq, h, val_ev]
  --> ⊢ ∫ (x : ι → ℝ), (eval (t • x)) p * gs (t • x) ^ 2 = |(t ^ Module.finrank ℝ (ι → ℝ))⁻¹| * ∫ (x : ι → ℝ), (eval x) p * gs x ^ 2
  exact Measure.integral_comp_smul volume (fun x => eval x p * gs x ^ 2) t

/-- The state `p * gs`, made `t` times narrower. -/
def narrow {t : ℝ} (ht : 1 ≤ t) : Pl ι →ₗ[ℝ] Tm ι :=
  LinearMap.mulLeft ℝ (mk _ (gauss_temp (t := (1 - t ^ 2) / 4) (by nlinarith))) ∘ₗ (ev.comp (scale t)).toLinearMap
lemma val_narrow {t : ℝ} (ht : 1 ≤ t) (p : Pl ι) (x) :
    val x (narrow ht p) = Real.exp ((1 - t ^ 2) / 4 * ∑ i, x i ^ 2) * eval (t • x) p := by
  simp [narrow, val_ev, eval_scale]
lemma gs_smul (t : ℝ) (x : ι → ℝ) : gs (t • x) = Real.exp ((1 - t ^ 2) / 4 * ∑ i, x i ^ 2) * gs x := by
  simp only [gs, ← Real.exp_add, Pi.smul_apply, smul_eq_mul, mul_pow, ← Finset.mul_sum]; congr 1; /-> ⊢ -(1 / 4) * (t ^ 2 * ∑ i, x i ^ 2) = (1 - t ^ 2) / 4 * ∑ i, x i ^ 2 + -(1 / 4) * ∑ i, x i ^ 2 -/ ring
lemma In_narrow {t : ℝ} (ht : 1 ≤ t) (p q : Pl ι) :
    In (narrow ht p * narrow ht q) = |(t ^ Module.finrank ℝ (ι → ℝ))⁻¹| * gi (p * q) :=
  In_scale _ _ fun x => by simp only [map_mul, val_narrow, gs_smul]; /-> ⊢ Real.exp ((1 - t ^ 2) / 4 * ∑ i, x i ^ 2) * (eval (t • x)) p * (Real.exp ((1 - t ^ 2) / 4 * ∑ i, x i ^ 2) * (eval (t • x)) q) * gs x ^ 2 = (eval (t • x)) p * (eval (t • x)) q * (Real.exp ((1 - t ^ 2) / 4 * ∑ i, x i ^ 2) * gs x) ^ 2 -/ ring

lemma Ht_narrow {t : ℝ} (ht : 1 ≤ t) (w) (V p : Pl ι) :
    Ht w (scale t V) (narrow ht p) = narrow ht (Hp (w * t ^ 2) V p) := by
  let d (i : ι) (p : Pl ι) := pderiv i p - (1 / 2 : ℝ) • (X i * p)
  have h0 (i : ι) (p : Pl ι) : pderiv i (scale t p) = t • scale t (pderiv i p) := by
    have hX (j : ι) : scale t (X j) = t • X j := aeval_X _ _
    induction p using MvPolynomial.induction_on with
    --> a : ℝ  ⊢ (pderiv i) ((scale t) (C a)) = t • (scale t) ((pderiv i) (C a))
    | C a => simp
    --> p q : MvPolynomial ι ℝ;  hp : (pderiv i) ((scale t) p) = t • (scale t) ((pderiv i) p)
    --> hq : (pderiv i) ((scale t) q) = t • (scale t) ((pderiv i) q)
    --> ⊢ (pderiv i) ((scale t) (p + q)) = t • (scale t) ((pderiv i) (p + q))
    | add p q hp hq => simp [hp, hq]
    --> p : MvPolynomial ι ℝ;  j : ι;  h : (pderiv i) ((scale t) p) = t • (scale t) ((pderiv i) p)
    --> ⊢ (pderiv i) ((scale t) (p * X j)) = t • (scale t) ((pderiv i) (p * X j))
    | mul_X p j h => by_cases e : j = i <;> simp [h, hX, e, smul_smul]
  have h1 i p : dl i (narrow ht p) = t • narrow ht (d i p) := by
    ext x
    --> x : ι → ℝ  ⊢ (val x) ((dl i) ((narrow ht) p)) = (val x) (t • (narrow ht) (d i p))
    simp only [dl_eq, narrow, LinearMap.comp_apply, LinearMap.mulLeft_apply, AlgHom.toLinearMap_apply, AlgHom.comp_apply, Dv_mul, Dv_ev, h0]
    --> ⊢ (val x) ((Dv i) (mk (fun x => Real.exp ((1 - t ^ 2) / 4 * ∑ i, x i ^ 2)) ⋯) * ev ((scale t) p) + mk (fun x => Real.exp ((1 - t ^ 2) / 4 * ∑ i, x i ^ 2)) ⋯ * ev (t • (scale t) ((pderiv i) p)) - (1 / 2) • (Xv i * (mk (fun x => Real.exp ((1 - t ^ 2) / 4 * ∑ i, x i ^ 2)) ⋯ * ev ((scale t) p)))) = (val x) (t • (mk (fun x => Real.exp ((1 - t ^ 2) / 4 * ∑ i, x i ^ 2)) ⋯ * ev ((scale t) (d i p))))
    simp only [map_add, map_sub, map_mul, map_smul, val_Dv, val_mk, pd_gauss, val_ev, eval_scale, d]
    --> ⊢ 2 * ((1 - t ^ 2) / 4) * x i * … * (eval (t • x)) p + … * t • (eval (t • x)) ((pderiv i) p) - (1 / 2) • ((val x) (Xv i) * (… * (eval (t • x)) p)) = t • (… * ((eval (t • x)) ((pderiv i) p) - (1 / 2) • ((eval (t • x)) (X i) * (eval (t • x)) p)))
    simp; /-> ⊢ … + … * (t * (eval (t • x)) ((pderiv i) p)) - 2⁻¹ * (x i * …) = t * (… * ((eval (t • x)) ((pderiv i) p) - 2⁻¹ * (t * x i * (eval (t • x)) p))) -/ ring
  have h2 : Hp (w * t ^ 2) V p = V * p - (w * t ^ 2) • ∑ i, d i (d i p) := by
    have h3 i p : ev (d i p) = dl i (ev p) := by simp [d, dl_eq, Dv_ev]
    refine MvPolynomial.funext fun x => ?_
    --> x : ι → ℝ  ⊢ (eval x) ((Hp (w * t ^ 2) V) p) = (eval x) (V * p - (w * t ^ 2) • ∑ i, d i (d i p))
    rw [← val_ev, ← val_ev, ev_Hp, Ht_eq]; /-> ⊢ (val x) (ev V * ev p - (w * t ^ 2) • ∑ i, (dl i) ((dl i) (ev p))) = (val x) (ev …) -/ simp [h3]
  clear_value d
  rw [h2, Ht_eq]
  --> ⊢ ev ((scale t) V) * (narrow ht) p - w • ∑ i, (dl i) ((dl i) ((narrow ht) p)) = (narrow ht) (V * p - (w * t ^ 2) • ∑ i, d i (d i p))
  simp only [h1, map_smul, map_sub, map_sum, ← Finset.smul_sum, smul_smul, sq]
  --> ⊢ ev ((scale t) V) * (narrow ht) p - (w * (t * t)) • ∑ x, (narrow ht) (d x (d x p)) = (narrow ht) (V * p) - (w * (t * t)) • ∑ x, (narrow ht) (d x (d x p))
  congr 1; ext x; simp only [map_mul, val_narrow, val_ev, eval_scale]; /-> x : ι → ℝ  ⊢ (eval (t • x)) V * (Real.exp ((1 - t ^ 2) / 4 * ∑ i, x i ^ 2) * (eval (t • x)) p) = Real.exp ((1 - t ^ 2) / 4 * ∑ i, x i ^ 2) * ((eval (t • x)) V * (eval (t • x)) p) -/ ring

lemma Sector.narrow_perp (hS : Sector V S) {t : ℝ} (ht : 1 ≤ t) {p q} (hp : p ∈ S) (hq : q ∈ perp S) :
    In (ev q * narrow ht p) = 0 := by
  obtain ⟨m, hm, hm2⟩ : ∃ m : ℝ, 0 < m ∧ m ^ 2 = (t ^ 2 + 1) / 2 := ⟨√((t ^ 2 + 1) / 2), by positivity, Real.sq_sqrt (by positivity)⟩
  have h1 := scale_mem (Euler_mem hS.num hS.rho) (t / m) hp
  --> h1 : (scale (t / m)) p ∈ S
  have h2 := scale_mem (Euler_mem (W := perp S) (fun q hq s hs => by rw [Nm_symm]; /-> hq✝ : q✝ ∈ perp S;  s : Pl ι;  hs : s ∈ S  ⊢ gi (Nm s * q) = 0 -/ exact hq _ (hS.num s hs))
    fun q hq s hs => by rw [mul_left_comm, ← mul_assoc]; exact hq _ (hS.rho s hs)) m⁻¹ hq
  --> h2 : (scale m⁻¹) q ∈ perp S
  rw [In_scale (t := m) (scale (t / m) p * scale m⁻¹ q), h2 _ h1, mul_zero]
  --> ⊢ ∀ (x : ι → ℝ), (val x) (ev q * (narrow ht) p) * gs x ^ 2 = (eval (m • x)) ((scale (t / m)) p * (scale m⁻¹) q) * gs (m • x) ^ 2
  intro x
  --> x : ι → ℝ
  have : Real.exp ((1 - m ^ 2) / 4 * ∑ i, x i ^ 2) ^ 2 = Real.exp ((1 - t ^ 2) / 4 * ∑ i, x i ^ 2) := by
    rw [← Real.exp_nat_mul, hm2]; congr 1; push_cast; /-> ⊢ 2 * ((1 - (t ^ 2 + 1) / 2) / 4 * ∑ i, x i ^ 2) = (1 - t ^ 2) / 4 * ∑ i, x i ^ 2 -/ ring
  simp only [map_mul, val_narrow, val_ev, eval_scale, gs_smul, smul_smul, inv_mul_cancel₀ hm.ne',
    div_mul_cancel₀ _ hm.ne', one_smul, mul_pow, this]; /-> ⊢ (eval x) q * (Real.exp ((1 - t ^ 2) / 4 * ∑ i, x i ^ 2) * (eval (t • x)) p) * gs x ^ 2 = (eval (t • x)) p * (eval x) q * (Real.exp ((1 - t ^ 2) / 4 * ∑ i, x i ^ 2) * gs x ^ 2) -/ ring

/-- Temple's inequality, for a form that is at least `β` apart from one direction. -/
lemma Sector.temple {t β L : ℝ} (hS : Sector (scale t V) S) (ht : 1 ≤ t) {χ φ : Pl ι} (hφ : φ ∈ S)
    (gap : ∀ p ∈ S, β * gi (p * p) - gi (χ * p) ^ 2 ≤ gi (p * Hp w (scale t V) p)) (hL : L < β)
    {z : Pl ι} (hz : z = Hp (w * t ^ 2) V φ - β • φ) (h : gi (z * z) + (β - L) * gi (φ * z) < 0)
    {p} (hp : p ∈ S) : L * gi (p * p) ≤ gi (p * Hp w (scale t V) p) := by
  have key (a b : ℝ) := of_trunc w (scale t V) (a • ev p + b • narrow ht φ) χ β (-1) fun n => by
    --> a b : ℝ;  n : ℕ
    --> ⊢ β * gi (trunc n (a • ev p + b • (narrow ht) φ) * trunc n (a • ev p + b • (narrow ht) φ)) + -1 * gi (χ * trunc n (a • ev p + b • (narrow ht) φ)) ^ 2 ≤ gi (trunc n (a • ev p + b • (narrow ht) φ) * (Hp w ((scale t) V)) (trunc n (a • ev p + b • (narrow ht) φ)))
    obtain ⟨s, hs, q, hq, hqn, e⟩ := hS.split (trunc_mem n (a • ev p + b • narrow ht φ))
    --> s : Pl ι;  hs : s ∈ S;  q : Pl ι;  hq : q ∈ perp S;  hqn : q ∈ Pn ι n
    --> e : trunc n (a • ev p + b • (narrow ht) φ) = s + q
    have h1 := trunc_perp n (a • ev p + b • narrow ht φ) hqn
    --> h1 : In (ev q * (a • ev p + b • (narrow ht) φ - ev (trunc n (a • ev p + b • (narrow ht) φ)))) = 0
    have h2 {s} (hs : s ∈ S) : In (ev q * ev s) = 0 := by simpa [gi_eq, mul_comm] using hq s hs
    rw [e] at h1 ⊢
    --> h1 : In (ev q * (a • ev p + b • (narrow ht) φ - ev (s + q))) = 0
    --> ⊢ β * gi ((s + q) * (s + q)) + -1 * gi (χ * (s + q)) ^ 2 ≤ gi ((s + q) * (Hp w ((scale t) V)) (s + q))
    obtain rfl : q = 0 := gi_zero (by simpa [gi_eq, mul_sub, mul_add, h2 hs, h2 hp, hS.narrow_perp ht hφ hq] using h1)
    --> ⊢ β * gi ((s + 0) * (s + 0)) + -1 * gi (χ * (s + 0)) ^ 2 ≤ gi ((s + 0) * (Hp w ((scale t) V)) (s + 0))
    simpa [sub_eq_add_neg] using gap s hs
  --> key : ∀ (a b : ℝ), β * In ((a • ev p + b • (narrow ht) φ) * (a • ev p + b • (narrow ht) φ)) + -1 * In (ev χ * (a • ev p + b • (narrow ht) φ)) ^ 2 ≤ In ((a • ev p + b • (narrow ht) φ) * (Ht w ((scale t) V)) (a • ev p + b • (narrow ht) φ))
  have h1 : In (narrow ht z * narrow ht z) + (β - L) * In (narrow ht φ * narrow ht z) < 0 := by
    rw [In_narrow, In_narrow, mul_left_comm, ← mul_add]
    --> ⊢ |(t ^ Module.finrank ℝ (ι → ℝ))⁻¹| * (gi (z * z) + (β - L) * gi (φ * z)) < 0
    exact mul_neg_of_pos_of_neg (by positivity) h
  have h2 : Ht w (scale t V) (narrow ht φ) = narrow ht z + β • narrow ht φ := by simp [Ht_narrow, hz]
  have h3 := Ht_symm w (scale t V) (narrow ht φ) (ev p)
  --> h3 : In ((narrow ht) φ * (Ht w ((scale t) V)) (ev p)) = In (ev p * (Ht w ((scale t) V)) ((narrow ht) φ))
  simp only [gi_eq, map_mul, ev_Hp]
  --> ⊢ L * In (ev p * ev p) ≤ In (ev p * (Ht w ((scale t) V)) (ev p))
  generalize narrow ht φ = F, narrow ht z = Z, ev p = P at *
  --> F Z P : Tm ι
  --> key : ∀ (a b : ℝ), β * In ((a • P + b • F) * (a • P + b • F)) + -1 * In (ev χ * (a • P + b • F)) ^ 2 ≤ In ((a • P + b • F) * (Ht w ((scale t) V)) (a • P + b • F))
  --> h1 : In (Z * Z) + (β - L) * In (F * Z) < 0;  h2 : (Ht w ((scale t) V)) F = Z + β • F
  --> h3 : In (F * (Ht w ((scale t) V)) P) = In (P * (Ht w ((scale t) V)) F)
  --> ⊢ L * In (P * P) ≤ In (P * (Ht w ((scale t) V)) P)
  have cs := real_inner_mul_inner_self_le (L2 P) (L2 Z)
  --> cs : inner ℝ (L2 P) (L2 Z) * inner ℝ (L2 P) (L2 Z) ≤ inner ℝ (L2 P) (L2 P) * inner ℝ (L2 Z) (L2 Z)
  simp only [L2_inner] at cs
  --> cs : In (P * Z) * In (P * Z) ≤ In (P * P) * In (Z * Z)
  simp only [map_add, map_smul, h2, mul_add, add_mul, mul_smul_comm, smul_mul_assoc, smul_eq_mul, mul_comm F P] at key h3
  --> key : ∀ (a b : ℝ), β * (a * (a * In (P * P))) + β * (a * (b * In (P * F))) + (β * (b * (a * In (P * F))) + β * (b * (b * In (F * F)))) + -1 * (a * In (ev χ * P) + b * In (ev χ * F)) ^ 2 ≤ a * (a * In (P * (Ht w ((scale t) V)) P)) + a * (b * In (F * (Ht w ((scale t) V)) P)) + (b * (a * In (P * Z)) + b * (b * In (F * Z)) + (b * (β * (a * In (P * F))) + b * (β * (b * In (F * F)))))
  --> h3 : In (F * (Ht w ((scale t) V)) P) = In (P * Z) + β * In (P * F)
  rw [h3] at key
  --> key : ∀ (a b : ℝ), … ≤ … + a * (b * (In (P * Z) + β * In (P * F))) + …
  have hZ := In_sq Z; have hP := In_sq P
  --> hZ : 0 ≤ In (Z * Z);  hP : 0 ≤ In (P * P)
  generalize In (P * P) = n, In (P * Ht w (scale t V) P) = e, In (F * Z) = a, In (P * Z) = c, In (Z * Z) = s,
    In (ev χ * P) = u, In (ev χ * F) = v at *
  --> n e a c s u v : ℝ;  h1 : s + (β - L) * a < 0;  cs : c * c ≤ n * s
  --> key : ∀ (a_1 b : ℝ), β * (a_1 * (a_1 * n)) + β * (a_1 * (b * In (P * F))) + (β * (b * (a_1 * In (P * F))) + β * (b * (b * In (F * F)))) + -1 * (a_1 * u + b * v) ^ 2 ≤ a_1 * (a_1 * e) + a_1 * (b * (c + β * In (P * F))) + (b * (a_1 * c) + b * (b * a) + (b * (β * (a_1 * In (P * F))) + b * (β * (b * In (F * F)))))
  --> h3 : In (F * (Ht w ((scale t) V)) P) = c + β * In (P * F);  hZ : 0 ≤ s;  hP : 0 ≤ n  ⊢ L * n ≤ e
  have k (x y : ℝ) : 0 ≤ x ^ 2 * (e - β * n) + 2 * x * y * c + y ^ 2 * a + (x * u + y * v) ^ 2 := by linarith [key x y]
  have ha : a < 0 := by by_contra! ha; /-> ha : 0 ≤ a  ⊢ False -/ nlinarith
  have hv : 0 < v ^ 2 := by linarith [k 0 1]
  have k2 : 0 ≤ v ^ 2 * (c * c - a * (e - β * n)) := by
    linarith [mul_nonneg (neg_nonneg.2 ha.le) (k v (-u)), sq_nonneg (v * c - u * a)]
  have k3 := nonneg_of_mul_nonneg_right k2 hv
  --> k3 : 0 ≤ c * c - a * (e - β * n)
  refine le_of_mul_le_mul_left ?_ (neg_pos.2 ha)
  --> ⊢ -a * (L * n) ≤ -a * e
  linarith [mul_nonneg hP (neg_nonneg.2 h1.le)]

lemma nash_one (q : Tm ι) {θ : ℝ} (hθ : 0 < θ) : ∃ C, 0 ≤ C ∧ ∀ p f : Tm ι, (∀ x, |val x p| ≤ val x f) →
    In (q * p) ^ 2 ≤ θ * In (f * f) + C * In f ^ 2 := by
  have hQ := In_sq (q * q)
  --> hQ : 0 ≤ In (q * q * (q * q))
  obtain ⟨s, hs, hs2⟩ := exists_pos_mul_lt hθ (2 * In (q * q * (q * q)))
  --> s : ℝ;  hs : 0 < s;  hs2 : 2 * In (q * q * (q * q)) * s < θ
  obtain ⟨t, ht, rfl⟩ : ∃ e : ℝ, 0 < e ∧ e ^ 2 = s := ⟨√s, by positivity, Real.sq_sqrt hs.le⟩
  refine ⟨2 * t⁻¹ ^ 2, by positivity, fun p f h => ?_⟩
  --> p f : Tm ι;  h : ∀ (x : ι → ℝ), |(val x) p| ≤ (val x) f
  --> ⊢ In (q * p) ^ 2 ≤ θ * In (f * f) + 2 * t⁻¹ ^ 2 * In f ^ 2
  have b x : |val x (q * p)| ≤ val x (t • (q * q * f) + t⁻¹ • f) := by
    have : |val x q| ≤ t * (val x q * val x q) + t⁻¹ := by
      rw [← abs_mul_abs_self]; field_simp; /-> ⊢ |(val x) q| * t ≤ |(val x) q| ^ 2 * t ^ 2 + 1 -/ nlinarith [sq_nonneg (t * |val x q| - 1), sq_nonneg (t * |val x q|)]
    simpa [abs_mul, add_mul, mul_assoc] using mul_le_mul this (h x) (abs_nonneg _) ((abs_nonneg _).trans this)
  have b1 := In_mono fun x => (abs_le.1 (b x)).2
  --> b1 : In (q * p) ≤ In (t • (q * q * f) + t⁻¹ • f)
  have b2 := In_mono (f := -(t • (q * q * f) + t⁻¹ • f)) (g := q * p) fun x => by rw [map_neg]; /-> x : ι → ℝ  ⊢ -(val x) (t • (q * q * f) + t⁻¹ • f) ≤ (val x) (q * p) -/ exact (abs_le.1 (b x)).1
  --> b2 : In (-(t • (q * q * f) + t⁻¹ • f)) ≤ In (q * p)
  rw [map_neg] at b2
  --> b2 : -In (t • (q * q * f) + t⁻¹ • f) ≤ In (q * p)
  have b3 := sq_le_sq' b2 b1
  --> b3 : In (q * p) ^ 2 ≤ In (t • (q * q * f) + t⁻¹ • f) ^ 2
  have cs := real_inner_mul_inner_self_le (L2 (q * q)) (L2 f)
  --> cs : inner ℝ (L2 (q * q)) (L2 f) * inner ℝ (L2 (q * q)) (L2 f) ≤ inner ℝ (L2 (q * q)) (L2 (q * q)) * inner ℝ (L2 f) (L2 f)
  simp only [L2_inner, map_add, map_smul, smul_eq_mul] at cs b3
  --> cs : In (q * q * f) * In (q * q * f) ≤ In (q * q * (q * q)) * In (f * f)
  --> b3 : In (q * p) ^ 2 ≤ (t * In (q * q * f) + t⁻¹ * In f) ^ 2
  linarith [sq_nonneg (t * In (q * q * f) - t⁻¹ * In f), mul_le_mul_of_nonneg_left cs hs.le,
    mul_le_mul_of_nonneg_right hs2.le (In_sq f)]

/-- A state of bounded energy can't have an absolute value that is nearly orthogonal to the Gaussian. -/
lemma nash {n : ℕ} (hn : 0 < n) : ∃ C, 0 ≤ C ∧ ∀ (p : Pl ι) (f : Tm ι), (∀ x, |val x (ev p)| ≤ val x f) →
    gi (p * p) ≤ gi (p * Nm p) / n + In (f * f) / 4 + C * In f ^ 2 := by
  obtain ⟨m, e, he, hf⟩ := exists_frame (Pn ι n)
  --> m : ℕ;  e : Fin m → Pl ι;  he : ∀ (k : Fin m), e k ∈ Pn ι n
  --> hf : ∀ w ∈ Pn ι n, ∑ k, gi (e k * w) • e k = w
  obtain ⟨θ, hθ, hm⟩ := exists_pos_mul_lt (show (0 : ℝ) < 1 / 4 by norm_num) m
  --> θ : ℝ;  hθ : 0 < θ;  hm : ↑m * θ < 1 / 4
  choose C hC0 hC using fun k => nash_one (ev (e k)) hθ
  --> C : Fin m → ℝ;  hC0 : ∀ (k : Fin m), 0 ≤ C k
  --> hC : ∀ (k : Fin m) (p f : Tm ι), (∀ (x : ι → ℝ), |(val x) p| ≤ (val x) f) → In (ev (e k) * p) ^ 2 ≤ θ * In (f * f) + C k * In f ^ 2
  refine ⟨∑ k, C k, Finset.sum_nonneg fun k _ => hC0 k, fun p f h => ?_⟩
  --> p : Pl ι;  f : Tm ι;  h : ∀ (x : ι → ℝ), |(val x) (ev p)| ≤ (val x) f
  --> ⊢ gi (p * p) ≤ gi (p * Nm p) / ↑n + In (f * f) / 4 + (∑ k, C k) * In f ^ 2
  have h1 := Finset.sum_le_sum (s := .univ) fun k _ => hC k _ _ h
  --> h1 : ∑ i, In (ev (e i) * ev p) ^ 2 ≤ ∑ i, (θ * In (f * f) + C i * In f ^ 2)
  simp only [← map_mul ev, ← gi_eq, Finset.sum_add_distrib, ← Finset.sum_mul, Finset.sum_const, Finset.card_fin, nsmul_eq_mul] at h1
  --> h1 : ∑ x, gi (e x * p) ^ 2 ≤ ↑m * θ * In (f * f) + (∑ i, C i) * In f ^ 2
  obtain ⟨q, hq, r, hr, rfl⟩ := exists_split (Pn ι n) p
  --> q : Pl ι;  hq : q ∈ Pn ι n;  r : Pl ι;  hr : r ∈ perp (Pn ι n)
  --> h : ∀ (x : ι → ℝ), |(val x) (ev (q + r))| ≤ (val x) f
  --> h1 : ∑ x, gi (e x * (q + r)) ^ 2 ≤ ↑m * θ * In (f * f) + (∑ i, C i) * In f ^ 2
  --> ⊢ gi ((q + r) * (q + r)) ≤ gi ((q + r) * Nm (q + r)) / ↑n + In (f * f) / 4 + (∑ k, C k) * In f ^ 2
  have h2 : gi (q * q) = ∑ k, gi (e k * (q + r)) ^ 2 := by
    nth_rw 1 [← hf q hq]; /-> ⊢ gi ((∑ k, gi (e k * q) • e k) * q) = ∑ k, gi (e k * (q + r)) ^ 2 -/ simp [Finset.sum_mul, mul_add, hr _ (he _), sq]
  have h3 : gi (r * r) ≤ gi ((q + r) * Nm (q + r)) / n := by
    rw [le_div_iff₀' (by positivity)]
    --> ⊢ ↑n * gi (r * r) ≤ gi ((q + r) * Nm (q + r))
    simp only [map_add, mul_add, add_mul, Nm_symm q r, mul_comm r (Nm q), hr _ (Pn_Nm' hq)]
    --> ⊢ ↑n * gi (r * r) ≤ gi (q * Nm q) + 0 + (0 + gi (r * Nm r))
    linarith [Nm_gap hr, Nm_nonneg q]
  have h4 : gi ((q + r) * (q + r)) = gi (q * q) + gi (r * r) := by simp [mul_add, add_mul, mul_comm r q, hr _ hq]
  linarith [mul_le_mul_of_nonneg_right hm.le (In_sq f)]

/-- The lowest state is positive, so it lies in the sector. -/
lemma Sector.everywhere (hS : Sector V S) (hw : 0 < w) {K L : ℝ} (hU : ∀ x, -K ≤ eval x (Up w V))
    (h : ∀ p ∈ S, L * gi (p * p) ≤ gi (p * Hp w V p)) (f : Tm ι) : L * In (f * f) ≤ In (f * Ht w V f) := by
  let G := {E : ℝ | ∀ p, E * gi (p * p) ≤ gi (p * Hp w V p)}
  suffices hL : L ∈ G by simpa using of_trunc w V f 0 L 0 fun n => by simpa using hL _
  by_contra hL
  --> hL : L ∉ G  ⊢ False
  have hlt E (hE : E ∈ G) : E < L := lt_of_not_ge fun e => hL fun p => (mul_le_mul_of_nonneg_right e (gi_sq p)).trans (hE p)
  have co p : w * gi (p * Nm p) - K * gi (p * p) ≤ gi (p * Hp w V p) := by
    have := gi_nonneg (p := p * (Up w V * p) + K • (p * p)) fun x => by
      --> x : ι → ℝ  ⊢ 0 ≤ (eval x) (p * (Up w V * p) + K • (p * p))
      simp; /-> ⊢ 0 ≤ (eval x) p * ((eval x) (Up w V) * (eval x) p) + K * ((eval x) p * (eval x) p) -/ nlinarith [hU x, mul_self_nonneg (eval x p)]
    --> this : 0 ≤ gi (p * (Up w V * p) + K • (p * p))
    simp [Hp_eq, mul_add] at this ⊢; /-> this : 0 ≤ gi (p * (Up w V * p)) + K * gi (p * p)  ⊢ w * gi (p * Nm p) ≤ w * gi (p * Nm p) + gi (p * (Up w V * p)) + K * gi (p * p) -/ linarith
  have hb : BddAbove G := ⟨L, fun E hE => (hlt E hE).le⟩
  have hE : sSup G ∈ G := IsClosed.csSup_mem (by
    --> ⊢ IsClosed G
    simp only [G, Set.ofPred_forall]; /-> ⊢ IsClosed (⋂ i, {x | x * gi (i * i) ≤ gi (i * (Hp w V) i)}) -/ exact isClosed_iInter fun p => isClosed_le (by fun_prop) (by fun_prop))
    ⟨-K, fun p => by linarith [co p, mul_nonneg hw.le (Nm_nonneg p)]⟩ hb
  have top E (h : E ∈ G) := le_csSup hb h
  --> top : ∀ E ∈ G, E ≤ sSup G
  generalize sSup G = E at hE top
  --> E : ℝ;  hE : E ∈ G;  top : ∀ E_1 ∈ G, E_1 ≤ E
  have hEL := sub_pos.2 (hlt E hE)
  --> hEL : 0 < L - E
  obtain ⟨η, hη, hη2⟩ := exists_pos_mul_lt hEL (gi (1 : Pl ι))
  --> η : ℝ;  hη : 0 < η;  hη2 : gi 1 * η < L - E
  have better (f : Tm ι) := of_trunc w V f 1 E η fun n => by
    --> n : ℕ
    --> ⊢ E * gi (trunc n f * trunc n f) + η * gi (1 * trunc n f) ^ 2 ≤ gi (trunc n f * (Hp w V) (trunc n f))
    obtain ⟨s, hs, q, hq, -, e⟩ := hS.split (trunc_mem n f)
    --> s : Pl ι;  hs : s ∈ S;  q : Pl ι;  hq : q ∈ perp S;  e : trunc n f = s + q
    simp only [e, map_add, mul_add, add_mul, Hp_symm w V s q, mul_comm q s, mul_comm q (Hp w V s), hq _ hs,
      hq _ hS.one, hq _ (hS.ham w hs)]
    --> ⊢ E * gi (s * s) + E * 0 + (E * 0 + E * gi (q * q)) + η * (gi (1 * s) + 0) ^ 2 ≤ gi (s * (Hp w V) s) + 0 + (0 + gi (q * (Hp w V) q))
    have cs := real_inner_mul_inner_self_le (L2 (ev (1 : Pl ι))) (L2 (ev s))
    --> cs : inner ℝ (L2 (ev 1)) (L2 (ev s)) * inner ℝ (L2 (ev 1)) (L2 (ev s)) ≤ inner ℝ (L2 (ev 1)) (L2 (ev 1)) * inner ℝ (L2 (ev s)) (L2 (ev s))
    simp only [L2_inner, ← map_mul ev, ← gi_eq, mul_one] at cs
    --> cs : gi (1 * s) * gi (1 * s) ≤ gi 1 * gi (s * s)
    linarith [hE q, h s hs, mul_le_mul_of_nonneg_left cs hη.le, mul_le_mul_of_nonneg_right hη2.le (gi_sq s)]
  --> better : ∀ (f : Tm ι), E * In (f * f) + η * In (ev 1 * f) ^ 2 ≤ In (f * (Ht w V) f)
  obtain ⟨n, hn⟩ := exists_nat_gt (max 0 (4 * (K + E) / w))
  --> n : ℕ;  hn : max 0 (4 * (K + E) / w) < ↑n
  rw [max_lt_iff, div_lt_iff₀ hw] at hn
  --> hn : 0 < ↑n ∧ 4 * (K + E) < ↑n * w
  obtain ⟨hn, hn2⟩ := hn
  --> hn : 0 < ↑n;  hn2 : 4 * (K + E) < ↑n * w
  obtain ⟨C, hC, hN⟩ := nash (ι := ι) (Nat.cast_pos.1 hn)
  --> C : ℝ;  hC : 0 ≤ C
  --> hN : ∀ (p : Pl ι) (f : Tm ι), (∀ (x : ι → ℝ), |(val x) (ev p)| ≤ (val x) f) → gi (p * p) ≤ gi (p * Nm p) / ↑n + In (f * f) / 4 + C * In f ^ 2
  obtain ⟨c, hc, rfl⟩ : ∃ c, 0 ≤ c ∧ C = c * η := ⟨C / η, by positivity, by field_simp⟩
  have hA : 0 < n * w := by positivity
  have fin p : n * w / 2 * gi (p * p) ≤ (1 + n * w * c) * (gi (p * Hp w V p) - E * gi (p * p)) := by
    refine le_of_forall_pos_le_add fun δ hδ => ?_
    --> δ : ℝ;  hδ : 0 < δ
    --> ⊢ ↑n * w / 2 * gi (p * p) ≤ (1 + ↑n * w * c) * (gi (p * (Hp w V) p) - E * gi (p * p)) + δ
    obtain ⟨ε, hε, hε2⟩ := exists_pos_mul_lt hδ (n * w * (In (1 : Tm ι) / 4 + c * (In (ev (Up w V)) - E * In (1 : Tm ι))))
    --> ε : ℝ;  hε : 0 < ε;  hε2 : ↑n * w * (In 1 / 4 + c * (In (ev (Up w V)) - E * In 1)) * ε < δ
    obtain ⟨f, f2, f1, fd⟩ := exists_abs (ev p) hε
    --> f2 : f * f = ev p * ev p + ε • 1;  f1 : ∀ (x : ι → ℝ), |(val x) (ev p)| ≤ (val x) f
    --> fd : ∀ (i : ι), In ((Dv i) f * (Dv i) f) ≤ In ((Dv i) (ev p) * (Dv i) (ev p))
    have e1 : In (f * f) = gi (p * p) + ε * In (1 : Tm ι) := by simp [f2, gi_eq]
    have e2 : In (f * Ht w V f) ≤ gi (p * Hp w V p) + ε * In (ev (Up w V)) := by
      simp only [gi_eq, map_mul, ev_Hp, In_Ht', mul_left_comm _ (ev (Up w V)), f2, mul_add, map_add, mul_smul_comm,
        map_smul, smul_eq_mul, mul_one]
      --> ⊢ w * ∑ i, In ((Dv i) f * (Dv i) f) + (In (ev (Up w V) * (ev p * ev p)) + ε * In (ev (Up w V))) ≤ w * ∑ i, In ((Dv i) (ev p) * (Dv i) (ev p)) + In (ev (Up w V) * (ev p * ev p)) + ε * In (ev (Up w V))
      linarith [mul_le_mul_of_nonneg_left (Finset.sum_le_sum (s := .univ) fun i _ => fd i) hw.le]
    have e3 := (better f).trans e2
    --> e3 : E * In (f * f) + η * In (ev 1 * f) ^ 2 ≤ gi (p * (Hp w V) p) + ε * In (ev (Up w V))
    have e4 := mul_le_mul_of_nonneg_left (hN p f f1) hA.le
    --> e4 : ↑n * w * gi (p * p) ≤ ↑n * w * (gi (p * Nm p) / ↑n + In (f * f) / 4 + c * η * In f ^ 2)
    rw [map_one, one_mul] at e3
    --> e3 : E * In (f * f) + η * In f ^ 2 ≤ gi (p * (Hp w V) p) + ε * In (ev (Up w V))
    rw [e1] at e3 e4
    --> e3 : E * (gi (p * p) + ε * In 1) + η * In f ^ 2 ≤ gi (p * (Hp w V) p) + ε * In (ev (Up w V))
    --> e4 : ↑n * w * gi (p * p) ≤ ↑n * w * (gi (p * Nm p) / ↑n + (gi (p * p) + ε * In 1) / 4 + c * η * In f ^ 2)
    have e5 : n * w * (gi (p * Nm p) / n) = w * gi (p * Nm p) := by field_simp
    linarith [mul_le_mul_of_nonneg_left e3 (mul_nonneg hA.le hc), co p, mul_le_mul_of_nonneg_right hn2.le (gi_sq p)]
  have hB : 0 < 1 + n * w * c := by positivity
  have := top (E + n * w / 2 / (1 + n * w * c)) fun p => by
    --> p : Pl ι  ⊢ (E + ↑n * w / 2 / (1 + ↑n * w * c)) * gi (p * p) ≤ gi (p * (Hp w V) p)
    have := (div_le_iff₀' hB).2 (fin p)
    --> this : ↑n * w / 2 * gi (p * p) / (1 + ↑n * w * c) ≤ gi (p * (Hp w V) p) - E * gi (p * p)
    rw [add_mul, div_mul_eq_mul_div]; /-> ⊢ E * gi (p * p) + ↑n * w / 2 * gi (p * p) / (1 + ↑n * w * c) ≤ gi (p * (Hp w V) p) -/ linarith
  --> this : E + ↑n * w / 2 / (1 + ↑n * w * c) ≤ E
  linarith [div_pos (half_pos hA) hB]

end Boot
end

/-! ## Removing the centre of mass, and passing between compact support and Gaussian decay. -/
noncomputable section
namespace Boot
open MeasureTheory Filter Topology
variable {ι κ : Type} [Fintype ι] [DecidableEq ι] [Fintype κ] [DecidableEq κ]

def Low {E : Type} [NormedAddCommGroup E] [NormedSpace ℝ E] [MeasureSpace E] (K : (E →L[ℝ] ℝ) → ℝ) (V : E → ℝ) : Prop :=
  ∀ ψ : E → ℝ, ContDiff ℝ (⊤ : ℕ∞) ψ → HasCompactSupport ψ → 0 ≤ ∫ x, (K (fderiv ℝ ψ x) + V x * ψ x ^ 2)

section
variable {E F : Type} [NormedAddCommGroup E] [NormedSpace ℝ E] [MeasureSpace E] [BorelSpace E] [FiniteDimensional ℝ E]
  [(volume : Measure E).IsAddHaarMeasure] [NormedAddCommGroup F] [NormedSpace ℝ F] [MeasureSpace F] [BorelSpace F]
  [FiniteDimensional ℝ F] [(volume : Measure F).IsAddHaarMeasure]

lemma energy_int {K : (E →L[ℝ] ℝ) → ℝ} {V ψ : E → ℝ} (hK : Continuous K) (h0 : K 0 = 0) (hV : Continuous V)
    (h1 : ContDiff ℝ (⊤ : ℕ∞) ψ) (h2 : HasCompactSupport ψ) : Integrable fun x => K (fderiv ℝ ψ x) + V x * ψ x ^ 2 := by
  refine ((hK.comp (h1.continuous_fderiv (by simp))).add (hV.mul (h1.continuous.pow 2))).integrable_of_hasCompactSupport
    (HasCompactSupport.intro h2 fun x hx => ?_)
  --> x : E;  hx : x ∉ tsupport ψ  ⊢ (K ∘ fderiv ℝ ψ + V * ψ ^ 2) x = 0
  simp [fderiv_of_notMem_tsupport ℝ hx, image_eq_zero_of_notMem_tsupport hx, h0]

lemma Low.map {K V K' V'} (h : Low (E := E) K V) (e : E ≃L[ℝ] F) (hK : ∀ l : F →L[ℝ] ℝ, K (l.comp (e : E →L[ℝ] F)) = K' l) (hV : ∀ x, V x = V' (e x)) :
    Low K' V' := by
  intro ψ h1 h2
  --> ψ : F → ℝ;  h1 : ContDiff ℝ (↑⊤) ψ;  h2 : HasCompactSupport ψ
  --> ⊢ 0 ≤ ∫ (x : F), K' (fderiv ℝ ψ x) + V' x * ψ x ^ 2
  have := h (ψ ∘ e) (h1.comp e.contDiff) (h2.comp_homeomorph e.toHomeomorph)
  --> this : 0 ≤ ∫ (x : E), K (fderiv ℝ (ψ ∘ ⇑e) x) + V x * (ψ ∘ ⇑e) x ^ 2
  simp only [e.comp_right_fderiv, hK, hV] at this
  --> this : 0 ≤ ∫ (x : E), K' (fderiv ℝ ψ (e x)) + V' (e x) * (ψ ∘ ⇑e) x ^ 2
  rw [Measure.isAddLeftInvariant_eq_smul volume (volume.map e), integral_smul_nnreal_measure]
  --> ⊢ 0 ≤ volume.addHaarScalarFactor (Measure.map (⇑e) volume) • ∫ (x : F), K' (fderiv ℝ ψ x) + V' x * ψ x ^ 2 ∂Measure.map (⇑e) volume
  refine smul_nonneg zero_le (this.trans_eq ?_)
  --> ⊢ ∫ (x : E), K' (fderiv ℝ ψ (e x)) + V' (e x) * (ψ ∘ ⇑e) x ^ 2 = …
  exact (e.toHomeomorph.measurableEmbedding.integral_map fun x => K' (fderiv ℝ ψ x) + V' x * ψ x ^ 2).symm
lemma Low.equiv {K V K' V'} (e : E ≃L[ℝ] F) (hK : ∀ l : F →L[ℝ] ℝ, K (l.comp (e : E →L[ℝ] F)) = K' l) (hV : ∀ x, V x = V' (e x)) :
    Low (E := E) K V ↔ Low K' V' :=
  ⟨fun h => h.map e hK hV, fun h => h.map e.symm (fun l => by rw [← hK]; congr 1; ext; simp) fun x => by simp [hV]⟩
end

def Kin (w : ℝ) (l : (ι → ℝ) →L[ℝ] ℝ) : ℝ := w * ∑ i, l (Pi.single i 1) ^ 2
@[fun_prop] lemma Kin_cont (w) : Continuous (Kin (ι := ι) w) := by unfold Kin; /-> ⊢ Continuous fun l => w * ∑ i, l (Pi.single i 1) ^ 2 -/ fun_prop
@[simp] lemma Kin_zero (w) : Kin (ι := ι) w 0 = 0 := by simp [Kin]
lemma Kin_smul (w c : ℝ) (l : (ι → ℝ) →L[ℝ] ℝ) : Kin w (c • l) = c ^ 2 * Kin w l := by
  simp [Kin, mul_pow, ← Finset.mul_sum]; /-> ⊢ w * (c ^ 2 * ∑ i, l (Pi.single i 1) ^ 2) = c ^ 2 * (w * ∑ i, l (Pi.single i 1) ^ 2) -/ ring

variable (ι) in
lemma exists_bump : ∃ b : (ι → ℝ) → ℝ, ContDiff ℝ (⊤ : ℕ∞) b ∧ HasCompactSupport b ∧ b 0 = 1 :=
  let b : ContDiffBump (0 : ι → ℝ) := ⟨1, 2, one_pos, one_lt_two⟩
  ⟨b, b.contDiff, b.hasCompactSupport, b.one_of_mem_closedBall (by simp [b])⟩

lemma low_prod (w : ℝ) {V : (ι → ℝ) → ℝ} (hV : Continuous V) :
    Low (E := (ι → ℝ) × (κ → ℝ)) (fun l => Kin w (l.comp (.inl ℝ _ _)) + Kin |w| (l.comp (.inr ℝ _ _))) (fun x => V x.1) ↔ Low (Kin w) V := by
  have : (volume : Measure ((ι → ℝ) × (κ → ℝ))).IsAddHaarMeasure := Measure.prod.instIsAddHaarMeasure _ _
  constructor
  --> ⊢ … → Low (Kin w) V
  · intro h ψ h1 h2
    --> h : Low (fun l => Kin w (l ∘SL ContinuousLinearMap.inl ℝ (ι → ℝ) (κ → ℝ)) + Kin |w| (l ∘SL ContinuousLinearMap.inr ℝ (ι → ℝ) (κ → ℝ))) fun x => V x.1
    --> ψ : (ι → ℝ) → ℝ;  h1 : ContDiff ℝ (↑⊤) ψ;  h2 : HasCompactSupport ψ
    --> ⊢ 0 ≤ ∫ (x : ι → ℝ), Kin w (fderiv ℝ ψ x) + V x * ψ x ^ 2
    obtain ⟨b, b1, b2, b0⟩ := exists_bump κ
    --> b : (κ → ℝ) → ℝ;  b1 : ContDiff ℝ (↑⊤) b;  b2 : HasCompactSupport b;  b0 : b 0 = 1
    have sq {ι : Type} [Fintype ι] {b : (ι → ℝ) → ℝ} (b1 : ContDiff ℝ (⊤ : ℕ∞) b) (b2 : HasCompactSupport b) : Integrable fun x => b x ^ 2 := by
      simpa using energy_int (K := fun _ => 0) (V := fun _ => 1) continuous_const rfl continuous_const b1 b2
    have key {b : (κ → ℝ) → ℝ} (b1 : ContDiff ℝ (⊤ : ℕ∞) b) (b2 : HasCompactSupport b) :
        0 ≤ (∫ x, (Kin w (fderiv ℝ ψ x) + V x * ψ x ^ 2)) * (∫ z, b z ^ 2) + (∫ x, ψ x ^ 2) * ∫ z, Kin |w| (fderiv ℝ b z) := by
      have i : Integrable fun z => Kin |w| (fderiv ℝ b z) := by
        simpa using energy_int (V := fun _ => 0) (Kin_cont |w|) (Kin_zero _) continuous_const b1 b2
      rw [← integral_prod_mul, ← integral_prod_mul, ← integral_add ((energy_int (Kin_cont w) (Kin_zero _) hV h1 h2).mul_prod (sq b1 b2)) ((sq h1 h2).mul_prod i)]
      --> ⊢ 0 ≤ ∫ (a : (ι → ℝ) × (κ → ℝ)), (Kin w (fderiv ℝ ψ a.1) + V a.1 * ψ a.1 ^ 2) * b a.2 ^ 2 + ψ a.1 ^ 2 * Kin |w| (fderiv ℝ b a.2) ∂volume.prod volume
      refine (h (fun x => ψ x.1 * b x.2) (by fun_prop) (HasCompactSupport.intro (IsCompact.prod h2 b2) fun x hx => ?_)).trans_eq (integral_congr_ae (ae_of_all _ fun x => ?_))
      --> x : (ι → ℝ) × (κ → ℝ);  hx : x ∉ tsupport ψ ×ˢ tsupport b  ⊢ ψ x.1 * b x.2 = 0
      · rcases not_and_or.1 hx with e | e <;> simp [image_eq_zero_of_notMem_tsupport e]
      --> x : (ι → ℝ) × (κ → ℝ)
      --> ⊢ (fun x => (fun l => Kin w (l ∘SL ContinuousLinearMap.inl ℝ (ι → ℝ) (κ → ℝ)) + Kin |w| (l ∘SL ContinuousLinearMap.inr ℝ (ι → ℝ) (κ → ℝ))) (fderiv ℝ (fun x => ψ x.1 * b x.2) x) + (fun x => V x.1) x * (ψ x.1 * b x.2) ^ 2) x = (fun a => …) x
      have d : HasFDerivAt (fun x : (ι → ℝ) × (κ → ℝ) => ψ x.1 * b x.2) _ x :=
        ((h1.differentiable (by simp) x.1).hasFDerivAt.comp x hasFDerivAt_fst).mul ((b1.differentiable (by simp) x.2).hasFDerivAt.comp x hasFDerivAt_snd)
      --> d : HasFDerivAt (fun x => ψ x.1 * b x.2) ((ψ ∘ Prod.fst) x • fderiv ℝ b x.2 ∘SL ContinuousLinearMap.snd ℝ (ι → ℝ) (κ → ℝ) + b x.2 • fderiv ℝ ψ x.1 ∘SL ContinuousLinearMap.fst ℝ (ι → ℝ) (κ → ℝ)) x
      have e1 : (fderiv ℝ (fun x : (ι → ℝ) × (κ → ℝ) => ψ x.1 * b x.2) x).comp (.inl ℝ _ _) = b x.2 • fderiv ℝ ψ x.1 := by rw [d.fderiv]; ext; /-> x✝ : ι → ℝ  ⊢ (((ψ ∘ Prod.fst) x • fderiv ℝ b x.2 ∘SL ContinuousLinearMap.snd ℝ (ι → ℝ) (κ → ℝ) + b x.2 • fderiv ℝ ψ x.1 ∘SL ContinuousLinearMap.fst ℝ (ι → ℝ) (κ → ℝ)) ∘SL …) x✝ = (b x.2 • fderiv ℝ ψ x.1) x✝ -/ simp
      --> e1 : fderiv ℝ (fun x => ψ x.1 * b x.2) x ∘SL ContinuousLinearMap.inl ℝ (ι → ℝ) (κ → ℝ) = b x.2 • fderiv ℝ ψ x.1
      have e2 : (fderiv ℝ (fun x : (ι → ℝ) × (κ → ℝ) => ψ x.1 * b x.2) x).comp (.inr ℝ _ _) = ψ x.1 • fderiv ℝ b x.2 := by rw [d.fderiv]; ext; /-> x✝ : κ → ℝ  ⊢ (((ψ ∘ Prod.fst) x • fderiv ℝ b x.2 ∘SL ContinuousLinearMap.snd ℝ (ι → ℝ) (κ → ℝ) + b x.2 • fderiv ℝ ψ x.1 ∘SL ContinuousLinearMap.fst ℝ (ι → ℝ) (κ → ℝ)) ∘SL …) x✝ = (ψ x.1 • fderiv ℝ b x.2) x✝ -/ simp
      --> e2 : fderiv ℝ (fun x => ψ x.1 * b x.2) x ∘SL ContinuousLinearMap.inr ℝ (ι → ℝ) (κ → ℝ) = ψ x.1 • fderiv ℝ b x.2
      simp only [e1, e2, Kin_smul]; /-> ⊢ b x.2 ^ 2 * Kin w (fderiv ℝ ψ x.1) + ψ x.1 ^ 2 * Kin |w| (fderiv ℝ b x.2) + V x.1 * (ψ x.1 * b x.2) ^ 2 = (Kin w (fderiv ℝ ψ x.1) + V x.1 * ψ x.1 ^ 2) * b x.2 ^ 2 + ψ x.1 ^ 2 * Kin |w| (fderiv ℝ b x.2) -/ ring
    have pos : 0 < ∫ z, b z ^ 2 := integral_pos_of_integrable_nonneg_nonzero (x := 0) (b1.continuous.pow 2) (sq b1 b2) (fun _ => sq_nonneg _) (by simp [b0])
    generalize ∫ x, (Kin w (fderiv ℝ ψ x) + V x * ψ x ^ 2) = e at *
    --> e : ℝ
    --> key : ∀ {b : (κ → ℝ) → ℝ}, ContDiff ℝ (↑⊤) b → HasCompactSupport b → 0 ≤ (e * ∫ (z : κ → ℝ), b z ^ 2) + …
    --> ⊢ 0 ≤ e
    have lim : Tendsto (fun t : ℝ => e * (∫ z, b z ^ 2) + t ^ 2 * ((∫ x, ψ x ^ 2) * ∫ z, Kin |w| (fderiv ℝ b z))) (𝓝[>] 0) (𝓝 (e * ∫ z, b z ^ 2)) :=
      (Continuous.tendsto' (by fun_prop) 0 _ (by simp)).mono_left nhdsWithin_le_nhds
    refine nonneg_of_mul_nonneg_left (ge_of_tendsto lim (eventually_nhdsWithin_of_forall fun t (ht : 0 < t) => ?_)) pos
    --> t : ℝ;  ht : 0 < t
    --> ⊢ 0 ≤ (e * ∫ (z : κ → ℝ), b z ^ 2) + t ^ 2 * ((∫ (x : ι → ℝ), ψ x ^ 2) * ∫ (z : κ → ℝ), Kin |w| (fderiv ℝ b z))
    have := key (b := fun z => b (t • z)) (by fun_prop) (b2.comp_smul ht.ne')
    --> this : 0 ≤ (e * ∫ (z : κ → ℝ), b (t • z) ^ 2) + (∫ (x : ι → ℝ), ψ x ^ 2) * ∫ (z : κ → ℝ), Kin |w| (fderiv ℝ (fun z => b (t • z)) z)
    simp only [fderiv_comp_smul, Kin_smul, integral_const_mul] at this
    --> this : 0 ≤ (e * ∫ (z : κ → ℝ), b (t • z) ^ 2) + (∫ (x : ι → ℝ), ψ x ^ 2) * (t ^ 2 * ∫ (a : κ → ℝ), Kin |w| (fderiv ℝ b (t • a)))
    rw [Measure.integral_comp_smul volume (fun z => b z ^ 2), Measure.integral_comp_smul volume fun z => Kin |w| (fderiv ℝ b z)] at this
    --> this : 0 ≤ (e * |(t ^ Module.finrank ℝ (κ → ℝ))⁻¹| • ∫ (x : κ → ℝ), b x ^ 2) + (∫ (x : ι → ℝ), ψ x ^ 2) * (t ^ 2 * |(t ^ Module.finrank ℝ (κ → ℝ))⁻¹| • ∫ (x : κ → ℝ), Kin |w| (fderiv ℝ b x))
    refine nonneg_of_mul_nonneg_right (this.trans_eq ?_) (show 0 < |(t ^ Module.finrank ℝ (κ → ℝ))⁻¹| by positivity)
    --> ⊢ (e * |(t ^ Module.finrank ℝ (κ → ℝ))⁻¹| • ∫ (x : κ → ℝ), b x ^ 2) + (∫ (x : ι → ℝ), ψ x ^ 2) * (t ^ 2 * |(t ^ Module.finrank ℝ (κ → ℝ))⁻¹| • ∫ (x : κ → ℝ), Kin |w| (fderiv ℝ b x)) = |(t ^ Module.finrank ℝ (κ → ℝ))⁻¹| * ((e * ∫ (z : κ → ℝ), b z ^ 2) + …)
    simp only [smul_eq_mul]; /-> ⊢ e * (|(t ^ Module.finrank ℝ (κ → ℝ))⁻¹| * ∫ (x : κ → ℝ), b x ^ 2) + (∫ (x : ι → ℝ), ψ x ^ 2) * (t ^ 2 * (|(t ^ Module.finrank ℝ (κ → ℝ))⁻¹| * …)) = |(t ^ Module.finrank ℝ (κ → ℝ))⁻¹| * ((e * ∫ (x : κ → ℝ), b x ^ 2) + t ^ 2 * ((∫ (x : ι → ℝ), ψ x ^ 2) * ∫ (x : κ → ℝ), Kin |w| (fderiv ℝ b x))) -/ ring
  --> ⊢ Low (Kin w) V → Low … fun x => V x.1
  · intro h ψ h1 h2
    --> h : Low (Kin w) V;  ψ : (ι → ℝ) × (κ → ℝ) → ℝ;  h1 : ContDiff ℝ (↑⊤) ψ;  h2 : HasCompactSupport ψ
    --> ⊢ 0 ≤ ∫ (x : (ι → ℝ) × (κ → ℝ)), … (fderiv ℝ ψ x) + (fun x => V x.1) x * ψ x ^ 2
    have c1 : Continuous fun l : (ι → ℝ) × (κ → ℝ) →L[ℝ] ℝ => Kin w (l.comp (.inl ℝ _ _)) := (Kin_cont w).comp (continuous_id.clm_comp continuous_const)
    --> c1 : Continuous fun l => Kin w (l ∘SL ContinuousLinearMap.inl ℝ (ι → ℝ) (κ → ℝ))
    have c2 : Continuous fun l : (ι → ℝ) × (κ → ℝ) →L[ℝ] ℝ => Kin |w| (l.comp (.inr ℝ _ _)) := (Kin_cont _).comp (continuous_id.clm_comp continuous_const)
    --> c2 : Continuous fun l => Kin |w| (l ∘SL ContinuousLinearMap.inr ℝ (ι → ℝ) (κ → ℝ))
    have c3 : Continuous fun x : (ι → ℝ) × (κ → ℝ) => V x.1 := hV.comp continuous_fst
    have i := energy_int c1 (by simp) c3 h1 h2
    --> i : Integrable (fun x => Kin w (fderiv ℝ ψ x ∘SL ContinuousLinearMap.inl ℝ (ι → ℝ) (κ → ℝ)) + V x.1 * ψ x ^ 2) volume
    have j := energy_int (c1.fun_add c2) (by simp) c3 h1 h2
    --> j : Integrable (fun x => Kin w (fderiv ℝ ψ x ∘SL ContinuousLinearMap.inl ℝ (ι → ℝ) (κ → ℝ)) + Kin |w| (fderiv ℝ ψ x ∘SL ContinuousLinearMap.inr ℝ (ι → ℝ) (κ → ℝ)) + V x.1 * ψ x ^ 2) volume
    refine le_trans ?_ (integral_mono i j fun x => ?_)
    swap; /-> x : (ι → ℝ) × (κ → ℝ)  ⊢ Kin w (fderiv ℝ ψ x ∘SL …) + V x.1 * ψ x ^ 2 ≤ (fun l => Kin w (l ∘SL ContinuousLinearMap.inl ℝ (ι → ℝ) (κ → ℝ)) + …) (fderiv ℝ ψ x) + (fun x => V x.1) x * ψ x ^ 2 -/ · simp only [add_le_add_iff_right, le_add_iff_nonneg_right, Kin]; /-> ⊢ 0 ≤ |w| * ∑ i, (fderiv ℝ ψ x ∘SL ContinuousLinearMap.inr ℝ (ι → ℝ) (κ → ℝ)) (Pi.single i 1) ^ 2 -/ positivity
    --> ⊢ 0 ≤ ∫ (x : (ι → ℝ) × (κ → ℝ)), Kin w (fderiv ℝ ψ x ∘SL …) + V x.1 * ψ x ^ 2
    refine (integral_nonneg fun z => ?_).trans_eq (integral_prod_symm _ i).symm
    --> z : κ → ℝ  ⊢ 0 z ≤ ∫ (x : ι → ℝ), Kin w (fderiv ℝ ψ (x, z) ∘SL …) + V (x, z).1 * ψ (x, z) ^ 2
    have d y : fderiv ℝ (fun y => ψ (y, z)) y = (fderiv ℝ ψ (y, z)).comp (.inl ℝ _ _) :=
      ((h1.differentiable (by simp) (y, z)).hasFDerivAt.comp y (hasFDerivAt_prodMk_left y z)).fderiv
    --> d : ∀ (y : ι → ℝ), fderiv ℝ (fun y => ψ (y, z)) y = fderiv ℝ ψ (y, z) ∘SL ContinuousLinearMap.inl ℝ (ι → ℝ) (κ → ℝ)
    simpa only [d, Pi.zero_apply] using h (fun y => ψ (y, z)) (by fun_prop) (HasCompactSupport.intro (IsCompact.image h2 continuous_fst) fun y hy =>
      image_eq_zero_of_notMem_tsupport fun e => hy ⟨_, e, rfl⟩)

lemma low_temperate {w : ℝ} (hw : 0 ≤ w) (V : Pl ι) (E : ℝ) :
    Low (Kin w) (fun x => val x (ev V) - E) ↔ ∀ f, E * In (f * f) ≤ In (f * Ht w V f) := by
  have d (f : Tm ι) i x : pd i (fun x => val x f * gs x) x = val x (dl i f) * gs x := by
    rw [pd_mul (val_diff f) gs_diff, pd_gs]; simp [dl_eq, val_Dv]; /-> ⊢ pd i (fun x => (val x) f) x * gs x + -((val x) f * (2⁻¹ * x i * gs x)) = (pd i (fun x => (val x) f) x - 2⁻¹ * (x i * (val x) f)) * gs x -/ ring
  have e (f : Tm ι) : In (f * Ht w V f) - E * In (f * f) = ∫ x, (w * ∑ i, val x (dl i f) ^ 2 + (val x (ev V) - E) * val x f ^ 2) * gs x ^ 2 := by
    rw [In_Ht, ← smul_eq_mul E, ← map_smul, ← map_sub, In_eq]; congr 1; ext x; congr 1; simp [sq]; /-> x : ι → ℝ  ⊢ w * ∑ x_1, (val x) ((dl x_1) f) * (val x) ((dl x_1) f) + (val x) (ev V) * ((val x) f * (val x) f) - E * ((val x) f * (val x) f) = w * ∑ x_1, (val x) ((dl x_1) f) * (val x) ((dl x_1) f) + ((val x) (ev V) - E) * ((val x) f * (val x) f) -/ ring
  constructor
  --> ⊢ (Low (Kin w) fun x => (val x) (ev V) - E) → ∀ (f : Tm ι), E * In (f * f) ≤ In (f * (Ht w V) f)
  · intro h f
    --> h : Low (Kin w) fun x => (val x) (ev V) - E;  f : Tm ι
    obtain ⟨b, b1, b2, b0⟩ := exists_bump ι
    --> b : (ι → ℝ) → ℝ;  b1 : ContDiff ℝ (↑⊤) b;  b2 : HasCompactSupport b;  b0 : b 0 = 1
    have bc := b1.continuous
    --> bc : Continuous b
    have bd : Continuous fun x i => pd i b x := continuous_pi fun i => (b1.continuous_fderiv (by simp)).clm_apply continuous_const
    have bd' i : Continuous (pd i b) := (continuous_apply i).comp bd
    obtain ⟨C, hC⟩ := (bc.prodMk bd).bounded_above_of_compact_support (HasCompactSupport.intro b2 fun x hx => by
      --> x : ι → ℝ;  hx : x ∉ tsupport b  ⊢ (b x, fun i => pd i b x) = 0
      ext <;> simp [pd, fderiv_of_notMem_tsupport ℝ hx, image_eq_zero_of_notMem_tsupport hx])
    --> C : ℝ;  hC : ∀ (x : ι → ℝ), ‖(b x, fun i => pd i b x)‖ ≤ C
    have c1 x : b x ^ 2 ≤ C ^ 2 := sq_le_sq.2 (((norm_prod_le_iff.1 (hC x)).1).trans (le_abs_self C))
    have c2 i x : pd i b x ^ 2 ≤ C ^ 2 := sq_le_sq.2 (((norm_le_pi_norm _ i).trans (norm_prod_le_iff.1 (hC x)).2).trans (le_abs_self C))
    have lim : ContinuousAt (fun t : ℝ => ∫ x, (w * ∑ i, (t * pd i b (t • x) * val x f + b (t • x) * val x (dl i f)) ^ 2
        + (val x (ev V) - E) * (b (t • x) * val x f) ^ 2) * gs x ^ 2) 0 := by
      refine continuousAt_of_dominated (.of_forall fun t => Continuous.aestronglyMeasurable (by fun_prop)) ?_
        (val_int (w • ∑ i, (2 * C ^ 2) • (f * f + dl i f * dl i f) + ((ev V - E • 1) * (ev V - E • 1) + 1) * (C ^ 2 • (f * f))))
        (ae_of_all _ fun x => Continuous.continuousAt (by fun_prop))
      --> ⊢ ∀ᶠ (x : ℝ) in 𝓝 0, ∀ᵐ (a : ι → ℝ), ‖(w * ∑ i, (x * pd i b (x • a) * (val a) f + b (x • a) * (val a) ((dl i) f)) ^ 2 + ((val a) (ev V) - E) * (b (x • a) * (val a) f) ^ 2) * gs a ^ 2‖ ≤ (val a) (w • ∑ i, (2 * C ^ 2) • (f * f + (dl i) f * (dl i) f) + ((ev V - E • 1) * (ev V - E • 1) + 1) * C ^ 2 • (f * f)) * gs a ^ 2
      filter_upwards [Icc_mem_nhds neg_one_lt_zero one_pos] with t ht
      --> t : ℝ;  ht : t ∈ Set.Icc (-1) 1
      --> ⊢ ∀ᵐ (a : ι → ℝ), ‖(w * ∑ i, (t * pd i b (t • a) * (val a) f + b (t • a) * (val a) ((dl i) f)) ^ 2 + ((val a) (ev V) - E) * (b (t • a) * (val a) f) ^ 2) * gs a ^ 2‖ ≤ …
      refine ae_of_all _ fun x => ?_
      --> x : ι → ℝ
      --> ⊢ ‖(w * ∑ i, (t * pd i b (t • x) * (val x) f + b (t • x) * (val x) ((dl i) f)) ^ 2 + ((val x) (ev V) - E) * (b (t • x) * (val x) f) ^ 2) * gs x ^ 2‖ ≤ (val x) … * gs x ^ 2
      rw [Real.norm_eq_abs, abs_mul, abs_sq]
      --> ⊢ |… + …| * gs x ^ 2 ≤ …
      refine mul_le_mul_of_nonneg_right ((abs_add_le _ _).trans ?_) (sq_nonneg _)
      --> ⊢ |…| + |…| ≤ …
      rw [abs_of_nonneg (by positivity), abs_mul, abs_sq]
      --> ⊢ … + |(val x) (ev V) - E| * (b (t • x) * (val x) f) ^ 2 ≤ …
      simp only [map_add, map_sub, map_mul, map_smul, map_sum, map_one, smul_eq_mul, mul_one]
      --> ⊢ … ≤ w * ∑ x_1, 2 * C ^ 2 * ((val x) f * (val x) f + (val x) ((dl x_1) f) * (val x) ((dl x_1) f)) + (((val x) (ev V) - E) * ((val x) (ev V) - E) + 1) * (C ^ 2 * ((val x) f * (val x) f))
      refine add_le_add (mul_le_mul_of_nonneg_left (Finset.sum_le_sum fun i _ => ?_) hw) (mul_le_mul ?_ ?_ (sq_nonneg _) (by linarith [mul_self_nonneg (val x (ev V) - E)]))
      --> i : ι;  x✝ : i ∈ Finset.univ
      --> ⊢ … ≤ 2 * C ^ 2 * ((val x) f * (val x) f + (val x) ((dl i) f) * (val x) ((dl i) f))
      · have : t ^ 2 * pd i b (t • x) ^ 2 ≤ C ^ 2 := (mul_le_of_le_one_left (sq_nonneg _) (by nlinarith [ht.1, ht.2])).trans (c2 i _)
        linarith [sq_nonneg (t * pd i b (t • x) * val x f - b (t • x) * val x (dl i f)), mul_le_mul_of_nonneg_right this (sq_nonneg (val x f)),
          mul_le_mul_of_nonneg_right (c1 (t • x)) (sq_nonneg (val x (dl i f)))]
      --> ⊢ |(val x) (ev V) - E| ≤ ((val x) (ev V) - E) * ((val x) (ev V) - E) + 1
      · rw [← abs_mul_abs_self]; /-> ⊢ |(val x) (ev V) - E| ≤ |(val x) (ev V) - E| * |(val x) (ev V) - E| + 1 -/ nlinarith [sq_nonneg (|val x (ev V) - E| - 1), abs_nonneg (val x (ev V) - E)]
      --> ⊢ (b (t • x) * (val x) f) ^ 2 ≤ C ^ 2 * ((val x) f * (val x) f)
      · linarith [mul_le_mul_of_nonneg_right (c1 (t • x)) (sq_nonneg (val x f))]
    rw [← sub_nonneg, e]
    --> ⊢ 0 ≤ ∫ (x : ι → ℝ), (w * ∑ i, (val x) ((dl i) f) ^ 2 + ((val x) (ev V) - E) * (val x) f ^ 2) * gs x ^ 2
    refine (ge_of_tendsto (lim.tendsto.mono_left (nhdsWithin_le_nhds (s := Set.Ioi 0))) (eventually_nhdsWithin_of_forall fun t (ht : 0 < t) => ?_)).trans_eq (by simp [b0])
    --> t : ℝ;  ht : 0 < t
    --> ⊢ 0 ≤ ∫ (x : ι → ℝ), (w * ∑ i, (t * pd i b (t • x) * (val x) f + b (t • x) * (val x) ((dl i) f)) ^ 2 + ((val x) (ev V) - E) * (b (t • x) * (val x) f) ^ 2) * gs x ^ 2
    refine (h (fun x => b (t • x) * (val x f * gs x)) (by fun_prop) (b2.comp_smul ht.ne').mul_right).trans_eq (integral_congr_ae (ae_of_all _ fun x => ?_))
    --> x : ι → ℝ
    --> ⊢ (fun x => Kin w (fderiv ℝ (fun x => b (t • x) * ((val x) f * gs x)) x) + (fun x => (val x) (ev V) - E) x * (b (t • x) * ((val x) f * gs x)) ^ 2) x = (fun x => …) x
    have k i : pd i (fun x => b (t • x) * (val x f * gs x)) x = (t * pd i b (t • x) * val x f + b (t • x) * val x (dl i f)) * gs x := by
      have := b1.differentiable (by simp)
      --> this : Differentiable ℝ b
      rw [pd_mul (by fun_prop) (by fun_prop), d]; simp [pd, fderiv_comp_smul]; /-> ⊢ t * (fderiv ℝ b (t • x)) (Pi.single i 1) * ((val x) f * gs x) + b (t • x) * ((val x) ((dl i) f) * gs x) = (t * (fderiv ℝ b (t • x)) (Pi.single i 1) * (val x) f + b (t • x) * (val x) ((dl i) f)) * gs x -/ ring
    simp only [pd] at k
    --> k : ∀ (i : ι), (fderiv ℝ … x) (Pi.single i 1) = (t * (fderiv ℝ b (t • x)) (Pi.single i 1) * (val x) f + b (t • x) * (val x) ((dl i) f)) * gs x
    simp only [Kin, k, pd, mul_pow, ← Finset.sum_mul]; /-> ⊢ w * ((∑ i, (t * (fderiv ℝ b (t • x)) (Pi.single i 1) * (val x) f + b (t • x) * (val x) ((dl i) f)) ^ 2) * gs x ^ 2) + ((val x) (ev V) - E) * (b (t • x) ^ 2 * ((val x) f ^ 2 * gs x ^ 2)) = (w * ∑ i, (t * (fderiv ℝ b (t • x)) (Pi.single i 1) * (val x) f + b (t • x) * (val x) ((dl i) f)) ^ 2 + ((val x) (ev V) - E) * (b (t • x) ^ 2 * (val x) f ^ 2)) * gs x ^ 2 -/ ring
  --> ⊢ (∀ (f : Tm ι), E * In (f * f) ≤ In (f * (Ht w V) f)) → Low (Kin w) fun x => (val x) (ev V) - E
  · intro h ψ h1 h2
    --> h : ∀ (f : Tm ι), E * In (f * f) ≤ In (f * (Ht w V) f);  ψ : (ι → ℝ) → ℝ;  h1 : ContDiff ℝ (↑⊤) ψ
    --> h2 : HasCompactSupport ψ
    --> ⊢ 0 ≤ ∫ (x : ι → ℝ), Kin w (fderiv ℝ ψ x) + (fun x => (val x) (ev V) - E) x * ψ x ^ 2
    let f := mk (fun x => ψ x * (gs x)⁻¹) (h2.mul_right.hasTemperateGrowth (h1.mul (gs_smooth.inv fun x => (gs_pos x).ne')))
    have k : ψ = fun x => val x f * gs x := by ext x; /-> x : ι → ℝ  ⊢ ψ x = (val x) f * gs x -/ exact (inv_mul_cancel_right₀ (gs_pos x).ne' _).symm
    clear_value f; subst k
    --> h1 : ContDiff ℝ ↑⊤ fun x => (val x) f * gs x;  h2 : HasCompactSupport fun x => (val x) f * gs x
    --> ⊢ 0 ≤ ∫ (x : ι → ℝ), Kin w (fderiv ℝ (fun x => (val x) f * gs x) x) + (fun x => (val x) (ev V) - E) x * (fun x => (val x) f * gs x) x ^ 2
    refine (sub_nonneg.2 (h f)).trans_eq ((e f).trans (integral_congr_ae (ae_of_all _ fun x => ?_)))
    --> x : ι → ℝ
    --> ⊢ (fun x => (w * ∑ i, (val x) ((dl i) f) ^ 2 + ((val x) (ev V) - E) * (val x) f ^ 2) * gs x ^ 2) x = (fun x => …) x
    simp only [pd] at d
    --> d : ∀ (f : Tm ι) (i : ι) (x : ι → ℝ), (fderiv ℝ (fun x => (val x) f * gs x) x) (Pi.single i 1) = (val x) ((dl i) f) * gs x
    simp only [Kin, d, mul_pow, ← Finset.sum_mul]; /-> ⊢ … = w * ((∑ i, (val x) ((dl i) f) ^ 2) * gs x ^ 2) + ((val x) (ev V) - E) * ((val x) f ^ 2 * gs x ^ 2) -/ ring

open Finset in
lemma sum_base7 (f : ℕ → ℝ) {t} (h : t ≤ 2401) : (∑ a ∈ range 7, ∑ b ∈ range 7, ∑ c ∈ range 7, ∑ d ∈ range 7,
    if 7 * (7 * (7 * a + b) + c) + d < t then f (7 * (7 * (7 * a + b) + c) + d) else 0) = ∑ s ∈ range t, f s := by
  have k (g : ℕ → ℝ) n : ∑ s ∈ range (7 * n), g s = ∑ a ∈ range n, ∑ b ∈ range 7, g (7 * a + b) := by
    induction n with
    --> ⊢ ∑ s ∈ range (7 * 0), g s = ∑ a ∈ range 0, ∑ b ∈ range 7, g (7 * a + b)
    | zero => simp
    --> ih : ∑ s ∈ range (7 * n), g s = ∑ a ∈ range n, ∑ b ∈ range 7, g (7 * a + b)
    --> ⊢ ∑ s ∈ range (7 * (n + 1)), g s = ∑ a ∈ range (n + 1), ∑ b ∈ range 7, g (7 * a + b)
    | succ n ih => rw [Nat.mul_succ, sum_range_add, ih, sum_range_succ _ n]
  have e n (h : t ≤ n) : ∑ s ∈ range t, f s = ∑ s ∈ range n, if s < t then f s else 0 := by
    rw [← sum_filter]; congr 1; ext; simp; /-> ⊢ a✝ < t → a✝ < n -/ omega
  rw [e (7 * (7 * (7 * 7))) h, k, k, k]

open Finset in
/-- Gaussian elimination in a positive matrix of moments leaves a positive matrix. -/
lemma schur_bound {M : Type} [AddCommGroup M] [Module ℝ M] (B : M →ₗ[ℝ] M →ₗ[ℝ] ℝ) (hs : ∀ p q, B p q = B q p) (h0 : ∀ p, 0 ≤ B p p)
    {k n : ℕ} (b : ℕ → M) (U : ℕ → ℕ → ℝ) (hp : ∀ t < k, 0 < U t t)
    (hU : ∀ t < k, ∀ m, U t m = B (b t) (b m) - ∑ s ∈ range t, U s t * U s m / U s s)
    (p : M) (x : ℕ → ℝ) (hx : ∀ t < k, B (b t) p = ∑ m ∈ range n, x m * B (b t) (b m)) :
    ∑ t ∈ range k, (∑ m ∈ range n, x m * U t m) ^ 2 / U t t ≤ B p p := by
  obtain ⟨l, hl⟩ : ∃ l : ℕ → ℝ, ∀ t, ∑ m ∈ range n, x m * U t m = l t := ⟨_, fun _ => rfl⟩
  have hl2 t (ht : t < k) : l t = B (b t) p - ∑ s ∈ range t, U s t * l s / U s s := by
    simp only [← hl, hx t ht, mul_sum, sum_div]
    --> ⊢ ∑ m ∈ range n, x m * U t m = ∑ m ∈ range n, x m * (B (b t)) (b m) - ∑ x_1 ∈ range t, ∑ i ∈ range n, U x_1 t * (x i * U x_1 i) / U x_1 x_1
    rw [sum_comm, ← sum_sub_distrib]; refine sum_congr rfl fun m hm => ?_
    --> m : ℕ;  hm : m ∈ range n
    --> ⊢ x m * U t m = x m * (B (b t)) (b m) - ∑ x_1 ∈ range t, U x_1 t * (x m * U x_1 m) / U x_1 x_1
    rw [hU t ht m, mul_sub, mul_sum]; congr 1; /-> ⊢ ∑ i ∈ range t, x m * (U i t * U i m / U i i) = ∑ x_1 ∈ range t, U x_1 t * (x m * U x_1 m) / U x_1 x_1 -/ exact sum_congr rfl fun _ _ => by ring
  have key : ∀ t ≤ k, ∃ A : M →ₗ[ℝ] M →ₗ[ℝ] ℝ, (∀ p q, A p q = A q p) ∧ (∀ p, 0 ≤ A p p) ∧
      (∀ i j, A (b i) (b j) = B (b i) (b j) - ∑ s ∈ range t, U s i * U s j / U s s) ∧
      (∀ i, A (b i) p = B (b i) p - ∑ s ∈ range t, U s i * l s / U s s) ∧ A p p = B p p - ∑ s ∈ range t, l s ^ 2 / U s s := by
    intro t
    --> t : ℕ
    --> ⊢ t ≤ k → ∃ A, (∀ (p q : M), (A p) q = (A q) p) ∧ (∀ (p : M), 0 ≤ (A p) p) ∧ (∀ (i j : ℕ), (A (b i)) (b j) = (B (b i)) (b j) - ∑ s ∈ range t, U s i * U s j / U s s) ∧ (∀ (i : ℕ), (A (b i)) p = (B (b i)) p - ∑ s ∈ range t, U s i * l s / U s s) ∧ (A p) p = (B p) p - ∑ s ∈ range t, l s ^ 2 / U s s
    induction t with
    --> ⊢ 0 ≤ k → ∃ A, (∀ (p q : M), (A p) q = (A q) p) ∧ (∀ (p : M), 0 ≤ (A p) p) ∧ (∀ (i j : ℕ), (A (b i)) (b j) = (B (b i)) (b j) - ∑ s ∈ range 0, U s i * U s j / U s s) ∧ (∀ (i : ℕ), (A (b i)) p = (B (b i)) p - ∑ s ∈ range 0, U s i * l s / U s s) ∧ (A p) p = (B p) p - ∑ s ∈ range 0, l s ^ 2 / U s s
    | zero => exact fun _ => ⟨B, hs, h0, by simp⟩
    | succ t ih =>
      --> ih : t ≤ k → ∃ A, (∀ (p q : M), (A p) q = (A q) p) ∧ (∀ (p : M), 0 ≤ (A p) p) ∧ (∀ (i j : ℕ), (A (b i)) (b j) = (B (b i)) (b j) - ∑ s ∈ range t, U s i * U s j / U s s) ∧ (∀ (i : ℕ), (A (b i)) p = (B (b i)) p - ∑ s ∈ range t, U s i * l s / U s s) ∧ (A p) p = (B p) p - ∑ s ∈ range t, l s ^ 2 / U s s
      --> ⊢ t + 1 ≤ k → ∃ A, (∀ (p q : M), (A p) q = (A q) p) ∧ (∀ (p : M), 0 ≤ (A p) p) ∧ (∀ (i j : ℕ), (A (b i)) (b j) = (B (b i)) (b j) - ∑ s ∈ range (t + 1), U s i * U s j / U s s) ∧ (∀ (i : ℕ), (A (b i)) p = (B (b i)) p - ∑ s ∈ range (t + 1), U s i * l s / U s s) ∧ (A p) p = (B p) p - ∑ s ∈ range (t + 1), l s ^ 2 / U s s
      intro ht
      --> ht : t + 1 ≤ k
      obtain ⟨A, a1, a2, a3, a4, a5⟩ := ih (by omega)
      --> A : M →ₗ[ℝ] M →ₗ[ℝ] ℝ;  a1 : ∀ (p q : M), (A p) q = (A q) p;  a2 : ∀ (p : M), 0 ≤ (A p) p
      --> a3 : ∀ (i j : ℕ), (A (b i)) (b j) = (B (b i)) (b j) - ∑ s ∈ range t, U s i * U s j / U s s
      --> a4 : ∀ (i : ℕ), (A (b i)) p = (B (b i)) p - ∑ s ∈ range t, U s i * l s / U s s
      --> a5 : (A p) p = (B p) p - ∑ s ∈ range t, l s ^ 2 / U s s
      have u m : A (b t) (b m) = U t m := by rw [a3, hU t ht m]
      have v : A (b t) p = l t := by rw [a4, hl2 t ht]
      have := hp t ht
      --> this : 0 < U t t
      obtain ⟨A', e⟩ : ∃ A' : M →ₗ[ℝ] M →ₗ[ℝ] ℝ, ∀ p q, A' p q = A p q - A (b t) p * A (b t) q / U t t :=
        ⟨A - (U t t)⁻¹ • (A (b t)).smulRight (A (b t)), fun p q => by simp; ring⟩
      refine ⟨A', fun p q => by rw [e, e, a1 p q, mul_comm], fun q => ?_, fun i j => ?_, fun i => ?_, ?_⟩
      --> q : M  ⊢ 0 ≤ (A' q) q
      · convert a2 (q - (A (b t) q / U t t) • b t) using 1
        --> ⊢ (A' q) q = (A (q - ((A (b t)) q / U t t) • b t)) (q - ((A (b t)) q / U t t) • b t)
        simp [e, u t, a1 q (b t)]; field_simp; /-> ⊢ (A q) q * U t t - (A (b t)) q ^ 2 = (A q) q * U t t - (A (b t)) q ^ 2 - (A (b t)) q ^ 2 * (1 - 1) -/ ring
      --> i j : ℕ  ⊢ (A' (b i)) (b j) = (B (b i)) (b j) - ∑ s ∈ range (t + 1), U s i * U s j / U s s
      · rw [e, u i, u j, a3, sum_range_succ, sub_sub]
      --> i : ℕ  ⊢ (A' (b i)) p = (B (b i)) p - ∑ s ∈ range (t + 1), U s i * l s / U s s
      · rw [e, u i, v, a4, sum_range_succ, sub_sub]
      --> ⊢ (A' p) p = (B p) p - ∑ s ∈ range (t + 1), l s ^ 2 / U s s
      · rw [e, v, a5, sum_range_succ, sub_sub, sq]
  obtain ⟨A, -, a2, -, -, a5⟩ := key k le_rfl
  --> A : M →ₗ[ℝ] M →ₗ[ℝ] ℝ;  a2 : ∀ (p : M), 0 ≤ (A p) p
  --> a5 : (A p) p = (B p) p - ∑ s ∈ range k, l s ^ 2 / U s s
  simp only [hl]; /-> ⊢ ∑ x ∈ range k, l x ^ 2 / U x x ≤ (B p) p -/ linarith [a2 p]

end Boot
end

/-! ## Rotation-invariant harmonics of three vectors, and Laguerre polynomials. -/
noncomputable section
namespace Boot
open MvPolynomial

abbrev R9 := Pl (Fin 3 × Fin 3)
def G (a b : Fin 3) : R9 := ∑ i, X (a, i) * X (b, i)
lemma G_comm (a b) : G a b = G b a := by simp [G, mul_comm]
def Eu (a : Fin 3) : Module.End ℝ R9 := ∑ i, LinearMap.mulLeft ℝ (X (a, i)) ∘ₗ (pderiv (a, i)).toLinearMap
def La (a : Fin 3) : Module.End ℝ R9 := ∑ i, (pderiv (a, i)).toLinearMap ∘ₗ (pderiv (a, i)).toLinearMap
lemma Eu_eq (a p) : Eu a p = ∑ i, X (a, i) * pderiv (a, i) p := by simp [Eu]
lemma La_eq (a p) : La a p = ∑ i, pderiv (a, i) (pderiv (a, i) p) := by simp [La]
lemma pd_X (a i b j) : pderiv (a, i) (X (b, j) : R9) = if b = a then if j = i then 1 else 0 else 0 := by
  simp [pderiv_X, Pi.single_apply, ite_and]
lemma pd_G (a i b c) : pderiv (a, i) (G b c) = (if b = a then X (c, i) else 0) + if c = a then X (b, i) else 0 := by
  simp only [G, map_sum, pderiv_mul, pd_X]; /-> ⊢ ∑ x, ((if b = a then if x = i then 1 else 0 else 0) * X (c, x) + X (b, x) * if c = a then if x = i then 1 else 0 else 0) = … -/ split_ifs <;> simp [Finset.sum_add_distrib]
lemma pd_comm (u v) (p : R9) : pderiv u (pderiv v p) = pderiv v (pderiv u p) := by
  have h u v w : pderiv u (pderiv v (X w : R9)) = 0 := by by_cases e : w = v <;> simp [e]
  induction p using MvPolynomial.induction_on with
  --> a : ℝ  ⊢ (pderiv u) ((pderiv v) (C a)) = (pderiv v) ((pderiv u) (C a))
  | C a => simp
  --> p q : MvPolynomial (Fin 3 × Fin 3) ℝ;  hp : (pderiv u) ((pderiv v) p) = (pderiv v) ((pderiv u) p)
  --> hq : (pderiv u) ((pderiv v) q) = (pderiv v) ((pderiv u) q)
  --> ⊢ (pderiv u) ((pderiv v) (p + q)) = (pderiv v) ((pderiv u) (p + q))
  | add p q hp hq => simp [hp, hq]
  --> p : MvPolynomial (Fin 3 × Fin 3) ℝ;  j : Fin 3 × Fin 3
  --> ih : (pderiv u) ((pderiv v) p) = (pderiv v) ((pderiv u) p)
  --> ⊢ (pderiv u) ((pderiv v) (p * X j)) = (pderiv v) ((pderiv u) (p * X j))
  | mul_X p j ih => simp only [pderiv_mul, map_add, ih, h]; /-> ⊢ (pderiv v) ((pderiv u) p) * X j + (pderiv v) p * (pderiv u) (X j) + ((pderiv u) p * (pderiv v) (X j) + p * 0) = (pderiv v) ((pderiv u) p) * X j + (pderiv u) p * (pderiv v) (X j) + ((pderiv v) p * (pderiv u) (X j) + p * 0) -/ ring
lemma Eu_mul (a p q) : Eu a (p * q) = Eu a p * q + p * Eu a q := by
  simp only [Eu_eq, pderiv_mul, Fin.sum_univ_three]; /-> ⊢ X (a, 0) * ((pderiv (a, 0)) p * q + p * (pderiv (a, 0)) q) + X (a, 1) * ((pderiv (a, 1)) p * q + p * (pderiv (a, 1)) q) + X (a, 2) * ((pderiv (a, 2)) p * q + p * (pderiv (a, 2)) q) = (X (a, 0) * (pderiv (a, 0)) p + X (a, 1) * (pderiv (a, 1)) p + X (a, 2) * (pderiv (a, 2)) p) * q + p * (X (a, 0) * (pderiv (a, 0)) q + X (a, 1) * (pderiv (a, 1)) q + X (a, 2) * (pderiv (a, 2)) q) -/ ring
lemma La_mul (a p q) : La a (p * q) = La a p * q + 2 * ∑ i, pderiv (a, i) p * pderiv (a, i) q + p * La a q := by
  simp only [La_eq, pderiv_mul, map_add, Fin.sum_univ_three]; ring
lemma Eu_X (a b i) : Eu a (X (b, i)) = if b = a then X (b, i) else 0 := by
  simp only [Eu_eq, pd_X]; /-> ⊢ (∑ x, X (a, x) * if b = a then if i = x then 1 else 0 else 0) = if b = a then X (b, i) else 0 -/ split_ifs <;> simp [*]
lemma Eu_G (a b) : Eu a (G b b) = if b = a then 2 * G b b else 0 := by
  simp only [Eu_eq, pd_G]; split_ifs <;> simp [*, G, Fin.sum_univ_three]; /-> h✝ : b = a  ⊢ X (a, 0) * (X (a, 0) + X (a, 0)) + X (a, 1) * (X (a, 1) + X (a, 1)) + X (a, 2) * (X (a, 2) + X (a, 2)) = 2 * (X (a, 0) * X (a, 0) + X (a, 1) * X (a, 1) + X (a, 2) * X (a, 2)) -/ ring
lemma La_X (a b i p) : La a (X (b, i) * p) = X (b, i) * La a p + if b = a then 2 * pderiv (b, i) p else 0 := by
  rw [La_mul, La_eq a (X _)]; simp only [pd_X]; /-> ⊢ (∑ x, (pderiv (a, x)) (if b = a then if i = x then 1 else 0 else 0)) * p + 2 * ∑ x, (if b = a then if i = x then 1 else 0 else 0) * (pderiv (a, x)) p + X (b, i) * (La a) p = … -/ split_ifs <;> simp [*, apply_ite (pderiv _), add_comm]
lemma La_G (a b p) : La a (G b b * p) = G b b * La a p + if b = a then 6 * p + 4 * Eu a p else 0 := by
  rw [La_mul, La_eq a (G _ _)]; simp only [pd_G, Eu_eq]; split_ifs <;> simp [*, Fin.sum_univ_three]; /-> h✝ : b = a  ⊢ (3 + 3) * p + 2 * ((X (a, 0) + X (a, 0)) * (pderiv (a, 0)) p + (X (a, 1) + X (a, 1)) * (pderiv (a, 1)) p + (X (a, 2) + X (a, 2)) * (pderiv (a, 2)) p) + G a a * (La a) p = G a a * (La a) p + (6 * p + 4 * (X (a, 0) * (pderiv (a, 0)) p + X (a, 1) * (pderiv (a, 1)) p + X (a, 2) * (pderiv (a, 2)) p)) -/ ring
lemma La_pd (a u p) : La a (pderiv u p) = pderiv u (La a p) := by simp only [La_eq, map_sum, pd_comm u]
lemma Eu_pd (a b i p) : Eu a (pderiv (b, i) p) = pderiv (b, i) (Eu a p) - if b = a then pderiv (b, i) p else 0 := by
  simp only [Eu_eq, map_sum, pderiv_mul, pd_X, pd_comm (b, i), Finset.sum_add_distrib, eq_comm (a := a)]
  --> ⊢ ∑ i_1, X (a, i_1) * (pderiv (a, i_1)) ((pderiv (b, i)) p) = ∑ x, (if b = a then if x = i then 1 else 0 else 0) * (pderiv (a, x)) p + ∑ x, X (a, x) * (pderiv (a, x)) ((pderiv (b, i)) p) - …
  split_ifs <;> simp [*]
lemma End_C (A : Module.End ℝ R9) (c p) : A (C c * p) = C c * A p := by simp [C_mul']

/-- Harmonic, and homogeneous of degree `l`, in the vector `a`. -/
def Hm (a : Fin 3) (l : ℝ) : Submodule ℝ R9 where
  carrier := {h | La a h = 0 ∧ Eu a h = C l * h}
  add_mem' h k := by simp [h.1, h.2, k.1, k.2, mul_add]
  zero_mem' := by simp
  smul_mem' c p h := by simp [h.1, h.2]
variable {a b c : Fin 3}

def Pu (a : Fin 3) (l : ℕ) (i : Fin 3) (h : R9) : R9 := X (a, i) * h - C (2 * (l : ℝ) + 1)⁻¹ * (G a a * pderiv (a, i) h)
lemma Hm_pd {l h} (H : h ∈ Hm a l) (i) : pderiv (a, i) h ∈ Hm a (l - 1) :=
  ⟨by simp [La_pd, H.1], by simp [Eu_pd, H.2, sub_mul]⟩
lemma Hm_pd' {l h} (H : h ∈ Hm a l) (e : b ≠ a) (i) : pderiv (b, i) h ∈ Hm a l :=
  ⟨by simp [La_pd, H.1], by simp [Eu_pd, H.2, e]⟩
lemma Hm_Pu {l : ℕ} {h} (H : h ∈ Hm a l) (i) : Pu a l i h ∈ Hm a (l + 1 : ℕ) := by
  have K := Hm_pd H i
  --> K : (pderiv (a, i)) h ∈ Hm a (↑l - 1)
  have e : C (2 * (l : ℝ) + 1)⁻¹ * (2 * C (l : ℝ) + 1 : R9) = 1 := by
    rw [← map_ofNat C 2, ← C_1, ← C_mul, ← C_add, ← C_mul, inv_mul_cancel₀ (by positivity)]
  constructor
  --> ⊢ (La a) (Pu a l i h) = 0
  · simp only [Pu, map_sub, End_C, La_X, La_G, H.1, K.1, K.2, if_true, map_one]
    --> ⊢ X (a, i) * 0 + 2 * (pderiv (a, i)) h - C (2 * ↑l + 1)⁻¹ * (G a a * 0 + (6 * (pderiv (a, i)) h + 4 * ((C ↑l - 1) * (pderiv (a, i)) h))) = 0
    linear_combination -2 * pderiv (a, i) h * e
  --> ⊢ (Eu a) (Pu a l i h) = C ↑(l + 1) * Pu a l i h
  · simp only [Pu, map_sub, End_C]
    --> ⊢ (Eu a) (X (a, i) * h) - C (2 * ↑l + 1)⁻¹ * (Eu a) (G a a * (pderiv (a, i)) h) = C ↑(l + 1) * (X (a, i) * h - C (2 * ↑l + 1)⁻¹ * (G a a * (pderiv (a, i)) h))
    simp only [Eu_mul, Eu_X, Eu_G, H.2, K.2, if_true, Nat.cast_succ, map_add, map_sub, map_one]; /-> ⊢ X (a, i) * h + X (a, i) * (C ↑l * h) - C (2 * ↑l + 1)⁻¹ * (2 * G a a * (pderiv (a, i)) h + G a a * ((C ↑l - 1) * (pderiv (a, i)) h)) = (C ↑l + 1) * … -/ ring
lemma Hm_Pu' {l h} (H : h ∈ Hm a l) (e : b ≠ a) (k i) : Pu b k i h ∈ Hm a l := by
  have K := Hm_pd' H e i
  --> K : (pderiv (b, i)) h ∈ Hm a l
  constructor
  --> ⊢ (La a) (Pu b k i h) = 0
  · simp only [Pu, map_sub, End_C, La_X, La_G, H.1, K.1, e, if_false]; /-> ⊢ X (b, i) * 0 + 0 - C (2 * ↑k + 1)⁻¹ * (G b b * 0 + 0) = 0 -/ ring
  --> ⊢ (Eu a) (Pu b k i h) = C l * Pu b k i h
  · simp only [Pu, map_sub, End_C]
    --> ⊢ (Eu a) (X (b, i) * h) - C (2 * ↑k + 1)⁻¹ * (Eu a) (G b b * (pderiv (b, i)) h) = C l * (X (b, i) * h - C (2 * ↑k + 1)⁻¹ * (G b b * (pderiv (b, i)) h))
    simp only [Eu_mul, Eu_X, Eu_G, H.2, K.2, e, if_false]; /-> ⊢ 0 * h + X (b, i) * (C l * h) - C (2 * ↑k + 1)⁻¹ * (0 * (pderiv (b, i)) h + G b b * (C l * (pderiv (b, i)) h)) = … -/ ring

/-- Reduction modulo the three squared lengths. -/
def cone : R9 →+* R9 ⧸ Ideal.span (Set.range fun a => G a a) := Ideal.Quotient.mk _
@[simp] lemma cone_G (a) : cone (G a a) = 0 := Ideal.Quotient.eq_zero_iff_mem.2 (Ideal.subset_span ⟨a, rfl⟩)
lemma cone_eq {f g} (h : cone f = cone g) : ∃ q : Fin 3 → R9, f = g + ∑ a, G a a * q a := by
  obtain ⟨q, hq⟩ := Ideal.mem_span_range_iff_exists_fun.1 (Ideal.Quotient.eq.1 h)
  --> q : Fin 3 → R9;  hq : ∑ i, q i * G i i = f - g
  exact ⟨q, by simp only [mul_comm (G _ _), hq]; /-> ⊢ f = g + (f - g) -/ ring⟩

lemma harm_unique {f g : R9} (hf : ∀ a, La a f = 0) (hg : ∀ a, La a g = 0) (e : cone f = cone g) : f = g := by
  obtain ⟨q, hq⟩ := cone_eq e
  --> q : Fin 3 → R9;  hq : f = g + ∑ a, G a a * q a
  obtain ⟨F, hF⟩ : ∃ F : R9 → R9 →ₗ[ℝ] ℝ, ∀ h s r, F h (monomial s r) = r * ((∏ i, ((s i).factorial : ℝ)) * coeff s h) := by
    refine ⟨fun h => (basisMonomials _ ℝ).constr ℝ fun s => (∏ i, ((s i).factorial : ℝ)) * coeff s h, fun h s r => ?_⟩
    --> h : R9;  s : Fin 3 × Fin 3 →₀ ℕ;  r : ℝ
    --> ⊢ ((fun h => ((basisMonomials (Fin 3 × Fin 3) ℝ).constr ℝ) fun s => (∏ i, ↑(s i).factorial) * coeff s h) h) ((monomial s) r) = …
    rw [show monomial s r = r • basisMonomials _ ℝ s by simp [smul_monomial], map_smul, Module.Basis.constr_basis]; /-> ⊢ r • ((∏ i, ↑(s i).factorial) * coeff s h) = r * ((∏ i, ↑(s i).factorial) * coeff s h) -/ rfl
  have h1 h u p : F h (X u * p) = F (pderiv u h) p := by
    induction p using MvPolynomial.induction_on' with
    --> hq✝ : f = g + ∑ a, G a a * q✝ a;  p q : MvPolynomial (Fin 3 × Fin 3) ℝ
    --> hp : (F h) (X u * p) = (F ((pderiv u) h)) p;  hq : (F h) (X u * q) = (F ((pderiv u) h)) q
    --> ⊢ (F h) (X u * (p + q)) = (F ((pderiv u) h)) (p + q)
    | add p q hp hq => simp [mul_add, hp, hq]
    | monomial s r =>
      --> s : Fin 3 × Fin 3 →₀ ℕ;  r : ℝ  ⊢ (F h) (X u * (monomial s) r) = (F ((pderiv u) h)) ((monomial s) r)
      have this i : (((s + Finsupp.single u 1 : _ →₀ ℕ) i).factorial : ℝ) = (s i).factorial * if u = i then (s u + 1 : ℝ) else 1 := by
        by_cases e : u = i <;> simp [e, Nat.factorial_succ, mul_comm]
      --> this : ∀ (i : Fin 3 × Fin 3), ↑((s + fun₀ | u => 1) i).factorial = ↑(s i).factorial * if u = i then ↑(s u) + 1 else 1
      rw [mul_comm, X, monomial_mul, hF, hF, coeff_pderiv]
      --> ⊢ r * 1 * ((∏ i, ↑((s + fun₀ | u => 1) i).factorial) * coeff (s + fun₀ | u => 1) h) = r * ((∏ i, ↑(s i).factorial) * (coeff (s + fun₀ | u => 1) h * (↑(s u) + 1)))
      simp only [this, Finset.prod_mul_distrib]; simp only [Finset.prod_ite_eq, Finset.mem_univ, if_true]; /-> ⊢ r * 1 * ((∏ x, ↑(s x).factorial) * (↑(s u) + 1) * coeff (s + fun₀ | u => 1) h) = r * ((∏ x, ↑(s x).factorial) * …) -/ ring
  have h2 h k p : F (h + k) p = F h p + F k p := by
    induction p using MvPolynomial.induction_on' with
    --> hq✝ : f = g + ∑ a, G a a * q✝ a;  p q : MvPolynomial (Fin 3 × Fin 3) ℝ
    --> hp : (F (h + k)) p = (F h) p + (F k) p;  hq : (F (h + k)) q = (F h) q + (F k) q
    --> ⊢ (F (h + k)) (p + q) = (F h) (p + q) + (F k) (p + q)
    | add p q hp hq => simp [hp, hq]; /-> ⊢ (F h) p + (F k) p + ((F h) q + (F k) q) = (F h) p + (F h) q + ((F k) p + (F k) q) -/ ring
    --> s : Fin 3 × Fin 3 →₀ ℕ;  r : ℝ
    --> ⊢ (F (h + k)) ((monomial s) r) = (F h) ((monomial s) r) + (F k) ((monomial s) r)
    | monomial s r => simp [hF]; /-> ⊢ r * ((∏ i, ↑(s i).factorial) * (coeff s h + coeff s k)) = r * ((∏ i, ↑(s i).factorial) * coeff s h) + r * ((∏ i, ↑(s i).factorial) * coeff s k) -/ ring
  have h3 a p : F (f - g) (G a a * p) = 0 := by
    have : F (La a (f - g)) p = 0 := by simpa [hf, hg] using h2 0 0 p
    simpa only [La_eq, G, Fin.sum_univ_three, add_mul, mul_assoc, LinearMap.map_add, h1, h2] using this
  have h4 : F (f - g) (∑ s ∈ (f - g).support, monomial s (coeff s (f - g))) = 0 := by
    rw [← as_sum]; nth_rw 2 [hq]; /-> ⊢ (F (f - g)) (g + ∑ a, G a a * q a - g) = 0 -/ simp [h3]
  rw [← sub_eq_zero]
  --> ⊢ f - g = 0
  generalize f - g = h at h4
  --> h : R9;  h4 : (F h) (∑ s ∈ support h, (monomial s) (coeff s h)) = 0  ⊢ h = 0
  by_contra h0
  --> h0 : ¬h = 0  ⊢ False
  rw [map_sum] at h4
  --> h4 : ∑ x ∈ support h, (F h) ((monomial x) (coeff x h)) = 0
  refine (Finset.sum_pos (fun s hs => ?_) (support_nonempty.2 h0)).ne' h4
  --> s : Fin 3 × Fin 3 →₀ ℕ;  hs : s ∈ support h  ⊢ 0 < (F h) ((monomial s) (coeff s h))
  rw [hF, mul_left_comm]
  --> ⊢ 0 < (∏ i, ↑(s i).factorial) * (coeff s h * coeff s h)
  exact mul_pos (by positivity) (mul_self_pos.2 (mem_support_iff.1 hs))

/-- A derivative that is tangent to the cone. -/
def Td (a i : Fin 3) : Module.End ℝ R9 := (Eu a + Eu a + 1) ∘ₗ (pderiv (a, i)).toLinearMap - LinearMap.mulLeft ℝ (X (a, i)) ∘ₗ La a
lemma Td_eq (a i f) : Td a i f = 2 * Eu a (pderiv (a, i) f) + pderiv (a, i) f - X (a, i) * La a f := by simp [Td, two_mul]
lemma Td_congr {f g} (h : cone f = cone g) (a i) : cone (Td a i f) = cone (Td a i g) := by
  obtain ⟨q, rfl⟩ := cone_eq h
  --> q : Fin 3 → R9;  h : cone (g + ∑ a, G a a * q a) = cone g
  --> ⊢ cone ((Td a i) (g + ∑ a, G a a * q a)) = cone ((Td a i) g)
  have this b p : cone (Td a i (G b b * p)) = 0 := by
    rw [Td_eq, La_G, pderiv_mul, pd_G]
    --> ⊢ cone (2 * (Eu a) (((if b = a then X (b, i) else 0) + if b = a then X (b, i) else 0) * p + G b b * (pderiv (a, i)) p) + (((if b = a then X (b, i) else 0) + if b = a then X (b, i) else 0) * p + G b b * (pderiv (a, i)) p) - X (a, i) * (G b b * (La a) p + if b = a then 6 * p + 4 * (Eu a) p else 0)) = 0
    by_cases e : b = a <;> simp [e, Eu_mul, Eu_X, Eu_G, map_ofNat]; /-> e : b = a  ⊢ 2 * ((cone (X (a, i)) + cone (X (a, i))) * cone p + (cone (X (a, i)) + cone (X (a, i))) * cone ((Eu a) p)) + (cone (X (a, i)) + cone (X (a, i))) * cone p - cone (X (a, i)) * (6 * cone p + 4 * cone ((Eu a) p)) = 0 -/ ring
  simp [this]
lemma Td_Hm {l h} (H : h ∈ Hm a l) (i) : Td a i h = C (2 * l - 1) * pderiv (a, i) h := by
  simp [Td_eq, H.1, (Hm_pd H i).2, map_ofNat]; /-> ⊢ 2 * ((C l - 1) * (pderiv (a, i)) h) + (pderiv (a, i)) h = (2 * C l - 1) * (pderiv (a, i)) h -/ ring

def Three (a b c : Fin 3) : Prop := a ≠ b ∧ b ≠ a ∧ a ≠ c ∧ c ≠ a ∧ b ≠ c ∧ c ≠ b
lemma Three.l (D : Three a b c) : Three b a c := by unfold Three at *; /-> D : a ≠ b ∧ b ≠ a ∧ a ≠ c ∧ c ≠ a ∧ b ≠ c ∧ c ≠ b  ⊢ b ≠ a ∧ a ≠ b ∧ b ≠ c ∧ c ≠ b ∧ a ≠ c ∧ c ≠ a -/ tauto
lemma Three.r (D : Three a b c) : Three a c b := by unfold Three at *; /-> D : a ≠ b ∧ b ≠ a ∧ a ≠ c ∧ c ≠ a ∧ b ≠ c ∧ c ≠ b  ⊢ a ≠ c ∧ c ≠ a ∧ a ≠ b ∧ b ≠ a ∧ c ≠ b ∧ b ≠ c -/ tauto
lemma Three.harm (D : Three a b c) {h l m n} (h1 : h ∈ Hm a l) (h2 : h ∈ Hm b m) (h3 : h ∈ Hm c n) (e) : La e h = 0 := by
  obtain rfl | rfl | rfl : e = a ∨ e = b ∨ e = c := by unfold Three at D; /-> D : a ≠ b ∧ b ≠ a ∧ a ≠ c ∧ c ≠ a ∧ b ≠ c ∧ c ≠ b -/ omega
  exacts [h1.1, h2.1, h3.1]

def mono (a b c : Fin 3) (p q r : ℕ) : R9 := G a b ^ p * G a c ^ q * G b c ^ r
lemma mono_l (a b c p q r) : mono a b c p q r = mono b a c p r q := by rw [mono, mono, G_comm a b]; /-> ⊢ G b a ^ p * G a c ^ q * G b c ^ r = G b a ^ p * G b c ^ r * G a c ^ q -/ ring
lemma mono_r (a b c p q r) : mono a b c p q r = mono a c b q p r := by rw [mono, mono, G_comm b c]; /-> ⊢ G a b ^ p * G a c ^ q * G c b ^ r = G a c ^ q * G a b ^ p * G c b ^ r -/ ring
lemma pd_mono (D : Three a b c) (i p q r) : pderiv (a, i) (mono a b c p q r)
    = C (p : ℝ) * (X (b, i) * mono a b c (p - 1) q r) + C (q : ℝ) * (X (c, i) * mono a b c p (q - 1) r) := by
  obtain ⟨-, h1, -, h2, -⟩ := D
  --> h1 : b ≠ a;  h2 : c ≠ a
  simp [mono, pd_G, h1, h2]; /-> ⊢ G b c ^ r * (G a b ^ p * (↑q * (G a c ^ (q - 1) * X (c, i))) + G a c ^ q * (↑p * (G a b ^ (p - 1) * X (b, i)))) = ↑p * (X (b, i) * (G a b ^ (p - 1) * G a c ^ q * G b c ^ r)) + ↑q * (X (c, i) * (G a b ^ p * G a c ^ (q - 1) * G b c ^ r)) -/ ring
lemma Eu_mono (D : Three a b c) (p q r) : Eu a (mono a b c p q r) = C (p + q : ℝ) * mono a b c p q r := by
  trans p * (G a b * mono a b c (p - 1) q r) + q * (G a c * mono a b c p (q - 1) r)
  --> ⊢ (Eu a) (mono a b c p q r) = ↑p * (G a b * mono a b c (p - 1) q r) + ↑q * (G a c * mono a b c p (q - 1) r)
  · simp only [Eu_eq, pd_mono D, G, Fin.sum_univ_three, map_natCast]; ring
  --> ⊢ ↑p * (G a b * mono a b c (p - 1) q r) + ↑q * (G a c * mono a b c p (q - 1) r) = C (↑p + ↑q) * mono a b c p q r
  · cases p <;> cases q <;> simp [mono, -mul_eq_mul_left_iff] <;> ring
lemma Td_mono (D : Three a b c) (i p q r) : cone (Td a i (mono a b c p q r)) = cone
    (C ((2 * (p + q) - 1) * p : ℝ) * (X (b, i) * mono a b c (p - 1) q r) + C ((2 * (p + q) - 1) * q : ℝ) * (X (c, i) * mono a b c p (q - 1) r)
      - C (2 * p * q : ℝ) * (X (a, i) * mono a b c (p - 1) (q - 1) (r + 1))) := by
  have : La a (mono a b c p q r) = 2 * p * q * (G b c * mono a b c (p - 1) (q - 1) r)
      + G b b * (p * (p - 1 : ℕ) * mono a b c (p - 1 - 1) q r) + G c c * (q * (q - 1 : ℕ) * mono a b c p (q - 1 - 1) r) := by
    simp only [La_eq, pd_mono D, map_add, pderiv_mul, pderiv_C, pd_X, D.2.1, D.2.2.2.1, if_false]
    --> ⊢ ∑ x, (0 * (X (b, x) * mono a b c (p - 1) q r) + C ↑p * (0 * mono a b c (p - 1) q r + X (b, x) * (C ↑(p - 1) * (X (b, x) * mono a b c (p - 1 - 1) q r) + C ↑q * (X (c, x) * mono a b c (p - 1) (q - 1) r))) + (0 * (X (c, x) * mono a b c p (q - 1) r) + C ↑q * (0 * mono a b c p (q - 1) r + X (c, x) * (C ↑p * (X (b, x) * mono a b c (p - 1) (q - 1) r) + C ↑(q - 1) * (X (c, x) * mono a b c p (q - 1 - 1) r))))) = …
    simp only [G, Fin.sum_univ_three, map_natCast]; ring
  rw [Td_eq, this, Eu_pd, Eu_mono D, pderiv_C_mul, pd_mono D]
  simp [mono, map_ofNat]; ring
lemma cone_sum (a b) : cone (G a b) = ∑ i, cone (X (a, i)) * cone (X (b, i)) :=
  (map_sum cone _ _).trans (Finset.sum_congr rfl fun _ _ => cone.map_mul _ _)
lemma XTd_mono (D : Three a b c) (p q r) : ∑ i, cone (X (b, i)) * cone (Td a i (mono a b c p q r))
    = q * (2 * q - 1) * cone (mono a b c p (q - 1) (r + 1)) := by
  trans (2 * (p + q) - 1) * (p * cone (G b b) * cone (mono a b c (p - 1) q r) + q * cone (G b c) * cone (mono a b c p (q - 1) r))
    - 2 * p * q * cone (G a b) * cone (mono a b c (p - 1) (q - 1) (r + 1))
  --> ⊢ … = (2 * (↑p + ↑q) - 1) * (↑p * cone (G b b) * cone (mono a b c (p - 1) q r) + ↑q * cone (G b c) * cone (mono a b c p (q - 1) r)) - 2 * ↑p * ↑q * cone (G a b) * cone (mono a b c (p - 1) (q - 1) (r + 1))
  · simp only [Td_mono D, cone_sum, Fin.sum_univ_three, map_add, map_sub, map_mul, map_natCast, map_ofNat, map_one]; ring
  --> ⊢ (2 * (↑p + ↑q) - 1) * (↑p * cone (G b b) * cone (mono a b c (p - 1) q r) + ↑q * cone (G b c) * cone (mono a b c p (q - 1) r)) - 2 * ↑p * ↑q * cone (G a b) * cone (mono a b c (p - 1) (q - 1) (r + 1)) = …
  · cases p <;> simp [mono] <;> ring
lemma TdTd_mono (D : Three a b c) (p q r) : ∑ i, cone (Td b i (Td a i (mono a b c p q r)))
    = p * (2 * p - 1) * ((p + q + r) * (2 * (p + q + r) + 1)) * cone (mono a b c (p - 1) q r) := by
  have h1 {e} (he : e ≠ b) i f : Td b i (X (e, i) * f) = X (e, i) * Td b i f := by
    simp only [Td_eq, La_X, pderiv_mul, pd_X, he, if_false, zero_mul, zero_add, Eu_mul, Eu_X]; /-> ⊢ 2 * (X (e, i) * (Eu b) ((pderiv (b, i)) f)) + X (e, i) * (pderiv (b, i)) f - X (b, i) * (X (e, i) * (La b) f + 0) = X (e, i) * (2 * (Eu b) ((pderiv (b, i)) f) + (pderiv (b, i)) f - X (b, i) * (La b) f) -/ ring
  have h2 {l f} (hf : Eu b f = C l * f) : ∑ i, cone (Td b i (X (b, i) * f)) = cone (C ((2 * l + 3) * (l + 1))) * cone f := by
    have e := congrArg cone hf
    --> e : cone ((Eu b) f) = cone (C l * f)
    have g := cone_G b
    --> g : cone (G b b) = 0
    rw [Eu_eq] at e; rw [cone_sum] at g
    --> e : cone (∑ i, X (b, i) * (pderiv (b, i)) f) = cone (C l * f)
    --> g : ∑ i, cone (X (b, i)) * cone (X (b, i)) = 0
    simp only [Td_eq, La_X, pderiv_mul, pd_X, if_true, one_mul, map_add, Eu_mul, Eu_X, Eu_pd, hf, pderiv_C]
    --> ⊢ ∑ x, cone (2 * (C l * f + (X (b, x) * (pderiv (b, x)) f + X (b, x) * (0 * f + C l * (pderiv (b, x)) f - (pderiv (b, x)) f))) + (f + X (b, x) * (pderiv (b, x)) f) - X (b, x) * (X (b, x) * (La b) f + 2 * (pderiv (b, x)) f)) = …
    simp only [Fin.sum_univ_three, map_add, map_sub, map_mul, map_ofNat, map_one, map_zero] at e g ⊢
    --> e : cone (X (b, 0)) * cone ((pderiv (b, 0)) f) + cone (X (b, 1)) * cone ((pderiv (b, 1)) f) + cone (X (b, 2)) * cone ((pderiv (b, 2)) f) = cone (C l) * cone f
    --> g : cone (X (b, 0)) * cone (X (b, 0)) + cone (X (b, 1)) * cone (X (b, 1)) + cone (X (b, 2)) * cone (X (b, 2)) = 0
    --> ⊢ (long)
    linear_combination (2 * cone (C l) - 1) * e - cone (La b f) * g
  have h3 := h2 (Eu_mono D.l (p - 1) r q)
  --> h3 : ∑ i, cone ((Td b i) (X (b, i) * mono b a c (p - 1) r q)) = cone (C ((2 * (↑(p - 1) + ↑r) + 3) * (↑(p - 1) + ↑r + 1))) * cone (mono b a c (p - 1) r q)
  have h4 := XTd_mono D.l.r r p (q - 1)
  --> h4 : ∑ i, cone (X (c, i)) * cone ((Td b i) (mono b c a r p (q - 1))) = ↑p * (2 * ↑p - 1) * cone (mono b c a r (p - 1) (q - 1 + 1))
  have h5 := XTd_mono D.l (p - 1) (r + 1) (q - 1)
  --> h5 : ∑ i, cone (X (a, i)) * cone ((Td b i) (mono b a c (p - 1) (r + 1) (q - 1))) = ↑(r + 1) * (2 * ↑(r + 1) - 1) * cone (mono b a c (p - 1) (r + 1 - 1) (q - 1 + 1))
  simp only [mono_r b c a, mono_l b a c] at h3 h4 h5
  --> h3 : ∑ x, cone ((Td b x) (X (b, x) * mono a b c (p - 1) q r)) = … * cone (mono a b c (p - 1) q r)
  --> h4 : ∑ x, cone (X (c, x)) * cone ((Td b x) (mono a b c p (q - 1) r)) = ↑p * (2 * ↑p - 1) * cone (mono a b c (p - 1) (q - 1 + 1) r)
  --> h5 : ∑ x, cone (X (a, x)) * cone ((Td b x) (mono a b c (p - 1) (q - 1) (r + 1))) = ↑(r + 1) * (2 * ↑(r + 1) - 1) * cone (mono a b c (p - 1) (q - 1 + 1) (r + 1 - 1))
  simp only [Td_congr (Td_mono D _ p q r), LinearMap.map_add, LinearMap.map_sub, End_C, h1 D.1, h1 D.2.2.2.2.2]
  --> ⊢ ∑ x, cone (C ((2 * (↑p + ↑q) - 1) * ↑p) * (Td b x) (X (b, x) * mono a b c (p - 1) q r) + C ((2 * (↑p + ↑q) - 1) * ↑q) * (X (c, x) * (Td b x) (mono a b c p (q - 1) r)) - C (2 * ↑p * ↑q) * (X (a, x) * (Td b x) (mono a b c (p - 1) (q - 1) (r + 1)))) = …
  simp only [cone.map_add, cone.map_sub, cone.map_mul, Finset.sum_add_distrib, Finset.sum_sub_distrib, ← Finset.mul_sum, h3, h4, h5]
  --> ⊢ cone (C ((2 * (↑p + ↑q) - 1) * ↑p)) * (cone (C ((2 * (↑(p - 1) + ↑r) + 3) * (↑(p - 1) + ↑r + 1))) * cone (mono a b c (p - 1) q r)) + cone (C ((2 * (↑p + ↑q) - 1) * ↑q)) * (↑p * (2 * ↑p - 1) * cone (mono a b c (p - 1) (q - 1 + 1) r)) - cone (C (2 * ↑p * ↑q)) * (↑(r + 1) * (2 * ↑(r + 1) - 1) * cone (mono a b c (p - 1) (q - 1 + 1) (r + 1 - 1))) = …
  cases p <;> cases q <;> simp [map_ofNat] <;> ring

def Tri (a b c : Fin 3) (l m n : ℕ) (h : R9) : Prop := h ∈ Hm a l ∧ h ∈ Hm b m ∧ h ∈ Hm c n
lemma Tri.l {l m n h} (H : Tri a b c l m n h) : Tri b a c m l n h := ⟨H.2.1, H.1, H.2.2⟩
lemma Tri.r {l m n h} (H : Tri a b c l m n h) : Tri a c b l n m h := ⟨H.1, H.2.2, H.2.1⟩
@[simp] lemma cone_Pu (a l i h) : cone (Pu a l i h) = cone (X (a, i)) * cone h := by simp [Pu]
lemma Tri.up (D : Three a b c) {l m n h} (H : Tri a b c l m n h) :
    Tri a b c (l + 1) (m + 1) n (∑ i, Pu b m i (Pu a l i h)) ∧ cone (∑ i, Pu b m i (Pu a l i h)) = cone (G a b) * cone h :=
  ⟨⟨sum_mem fun i _ => Hm_Pu' (Hm_Pu H.1 i) D.2.1 _ _, sum_mem fun i _ => Hm_Pu (Hm_Pu' H.2.1 D.1 _ _) _,
    sum_mem fun i _ => Hm_Pu' (Hm_Pu' H.2.2 D.2.2.1 _ _) D.2.2.2.2.1 _ _⟩, by simp [cone_sum, Fin.sum_univ_three]; /-> ⊢ cone (X (b, 0)) * (cone (X (a, 0)) * cone h) + cone (X (b, 1)) * (cone (X (a, 1)) * cone h) + cone (X (b, 2)) * (cone (X (a, 2)) * cone h) = (cone (X (a, 0)) * cone (X (b, 0)) + cone (X (a, 1)) * cone (X (b, 1)) + cone (X (a, 2)) * cone (X (b, 2))) * cone h -/ ring⟩
lemma exists_T (D : Three a b c) (p q r) : ∃ h, Tri a b c (p + q) (p + r) (q + r) h ∧ cone h = cone (mono a b c p q r) := by
  have step {a b c} (D : Three a b c) {l m n h} (H : Tri a b c l m n h) (p : ℕ) :
      ∃ k, Tri a b c (l + p) (m + p) n k ∧ cone k = cone h * cone (G a b) ^ p := by
    induction p with
    --> ⊢ ∃ k, Tri a b c (l + 0) (m + 0) n k ∧ cone k = cone h * cone (G a b) ^ 0
    | zero => exact ⟨h, H, by simp⟩
    --> ih : ∃ k, Tri a b c (l + p) (m + p) n k ∧ cone k = cone h * cone (G a b) ^ p
    --> ⊢ ∃ k, Tri a b c (l + (p + 1)) (m + (p + 1)) n k ∧ cone k = cone h * cone (G a b) ^ (p + 1)
    | succ p ih => obtain ⟨k, K, e⟩ := ih; /-> k : R9;  K : Tri a b c (l + p) (m + p) n k;  e : cone k = cone h * cone (G a b) ^ p -/ exact ⟨_, (K.up D).1, by rw [(K.up D).2, e]; /-> ⊢ cone (G a b) * (cone h * cone (G a b) ^ p) = cone h * cone (G a b) ^ (p + 1) -/ ring⟩
  have h0 a : (1 : R9) ∈ Hm a (0 : ℕ) := ⟨by simp [La_eq], by simp [Eu_eq]⟩
  obtain ⟨h1, H1, e1⟩ := step D ⟨h0 a, h0 b, h0 c⟩ p
  --> h1 : R9;  H1 : Tri a b c (0 + p) (0 + p) 0 h1;  e1 : cone h1 = cone 1 * cone (G a b) ^ p
  obtain ⟨h2, H2, e2⟩ := step D.r H1.r q
  --> h2 : R9;  H2 : Tri a c b (0 + p + q) (0 + q) (0 + p) h2;  e2 : cone h2 = cone h1 * cone (G a c) ^ q
  obtain ⟨h3, H3, e3⟩ := step D.l.r H2.r.l.r r
  --> h3 : R9;  H3 : Tri b c a (0 + p + r) (0 + q + r) (0 + p + q) h3
  --> e3 : cone h3 = cone h2 * cone (G b c) ^ r
  exact ⟨h3, by simpa using H3.r.l, by simp [e1, e2, e3, mono]⟩

def T (a b c : Fin 3) (p q r : ℕ) : R9 := Classical.epsilon fun h => (∀ e, La e h = 0) ∧ cone h = cone (mono a b c p q r)
lemma T_l (a b c p q r) : T a b c p q r = T b a c p r q := by rw [T, T, mono_l]
lemma T_r (a b c p q r) : T a b c p q r = T a c b q p r := by rw [T, T, mono_r]
lemma T_spec (D : Three a b c) (p q r) : Tri a b c (p + q) (p + r) (q + r) (T a b c p q r) ∧ cone (T a b c p q r) = cone (mono a b c p q r) := by
  obtain ⟨h, H, e⟩ := exists_T D p q r
  --> h : R9;  H : Tri a b c (p + q) (p + r) (q + r) h;  e : cone h = cone (mono a b c p q r)
  have := Classical.epsilon_spec (p := fun h => (∀ e, La e h = 0) ∧ cone h = cone (mono a b c p q r)) ⟨h, D.harm H.1 H.2.1 H.2.2, e⟩
  --> this : (∀ (e_1 : Fin 3), (La e_1) (Classical.epsilon fun h => (∀ (e : Fin 3), (La e) h = 0) ∧ cone h = cone (mono a b c p q r)) = 0) ∧ cone (Classical.epsilon fun h => (∀ (e : Fin 3), (La e) h = 0) ∧ cone h = cone (mono a b c p q r)) = cone (mono a b c p q r)
  rw [T, harm_unique this.1 (D.harm H.1 H.2.1 H.2.2) (this.2.trans e.symm)]
  --> ⊢ Tri a b c (p + q) (p + r) (q + r) h ∧ cone h = cone (mono a b c p q r)
  exact ⟨H, e⟩
lemma eq_T (D : Three a b c) {h l m n} (h1 : h ∈ Hm a l) (h2 : h ∈ Hm b m) (h3 : h ∈ Hm c n) {u : ℝ} (hu : u ≠ 0) (v : ℝ) (p q r)
    (e : cone (C u * h) = cone (C v) * cone (mono a b c p q r)) : h = C (v / u) * T a b c p q r := by
  obtain ⟨H, k⟩ := T_spec D p q r
  --> H : Tri a b c (p + q) (p + r) (q + r) (T a b c p q r)
  --> k : cone (T a b c p q r) = cone (mono a b c p q r)
  have := harm_unique (f := C u * h) (g := C v * T a b c p q r) (fun e => by simp [End_C, D.harm h1 h2 h3])
    (fun e => by simp [End_C, D.harm H.1 H.2.1 H.2.2]) (by rw [e, map_mul, k])
  --> this : C u * h = C v * T a b c p q r
  rw [div_eq_inv_mul, C_mul, mul_assoc, ← this, ← mul_assoc, ← C_mul, inv_mul_cancel₀ hu]; /-> ⊢ h = C 1 * h -/ simp
lemma odd_ne (l : ℕ) : 2 * (l : ℝ) - 1 ≠ 0 := by rw [sub_ne_zero]; norm_cast; omega

lemma Pu_pd_T (D : Three a b c) (p q r) : ∑ i, Pu b (p + r) i (pderiv (a, i) (T a b c p q r))
    = C (q * (2 * q - 1) / (2 * (p + q : ℕ) - 1) : ℝ) * T a b c p (q - 1) (r + 1) := by
  obtain ⟨H, k⟩ := T_spec D p q r
  --> H : Tri a b c (p + q) (p + r) (q + r) (T a b c p q r)
  --> k : cone (T a b c p q r) = cone (mono a b c p q r)
  refine eq_T D (sum_mem fun i _ => Hm_Pu' (Hm_pd H.1 i) D.2.1 _ _) (sum_mem fun i _ => Hm_Pu (Hm_pd' H.2.1 D.1 _) _)
    (sum_mem fun i _ => Hm_Pu' (Hm_pd' H.2.2 D.2.2.1 _) D.2.2.2.2.1 _ _) (odd_ne _) _ _ _ _ ?_
  --> ⊢ cone (C (2 * ↑(p + q) - 1) * ∑ c_1, Pu b (p + r) c_1 ((pderiv (a, c_1)) (T a b c p q r))) = cone (C (↑q * (2 * ↑q - 1))) * cone (mono a b c p (q - 1) (r + 1))
  have := XTd_mono D p q r
  --> this : ∑ i, cone (X (b, i)) * cone ((Td a i) (mono a b c p q r)) = ↑q * (2 * ↑q - 1) * cone (mono a b c p (q - 1) (r + 1))
  simp only [← Td_congr k, Td_Hm H.1] at this
  --> this : ∑ x, cone (X (b, x)) * cone (C (2 * ↑(p + q) - 1) * (pderiv (a, x)) (T a b c p q r)) = …
  simp only [Fin.sum_univ_three, map_add, map_sub, map_mul, map_natCast, map_ofNat, map_one, cone_Pu] at this ⊢
  --> this : cone (X (b, 0)) * ((2 * ↑(p + q) - 1) * cone ((pderiv (a, 0)) (T a b c p q r))) + cone (X (b, 1)) * ((2 * ↑(p + q) - 1) * cone ((pderiv (a, 1)) (T a b c p q r))) + cone (X (b, 2)) * ((2 * ↑(p + q) - 1) * cone ((pderiv (a, 2)) (T a b c p q r))) = …
  --> ⊢ (2 * ↑(p + q) - 1) * (cone (X (b, 0)) * cone ((pderiv (a, 0)) (T a b c p q r)) + cone (X (b, 1)) * cone ((pderiv (a, 1)) (T a b c p q r)) + cone (X (b, 2)) * cone ((pderiv (a, 2)) (T a b c p q r))) = ↑q * (2 * ↑q - 1) * cone (mono a b c p (q - 1) (r + 1))
  linear_combination this
lemma pd_pd_T (D : Three a b c) (p q r) : ∑ i, pderiv (b, i) (pderiv (a, i) (T a b c p q r))
    = C (p * (2 * p - 1) * ((p + q + r) * (2 * (p + q + r) + 1)) / ((2 * (p + q : ℕ) - 1) * (2 * (p + r : ℕ) - 1)) : ℝ) * T a b c (p - 1) q r := by
  obtain ⟨H, k⟩ := T_spec D p q r
  --> H : Tri a b c (p + q) (p + r) (q + r) (T a b c p q r)
  --> k : cone (T a b c p q r) = cone (mono a b c p q r)
  refine eq_T D (sum_mem fun i _ => Hm_pd' (Hm_pd H.1 i) D.2.1 _) (sum_mem fun i _ => Hm_pd (Hm_pd' H.2.1 D.1 _) _)
    (sum_mem fun i _ => Hm_pd' (Hm_pd' H.2.2 D.2.2.1 _) D.2.2.2.2.1 _) (mul_ne_zero (odd_ne _) (odd_ne _)) _ _ _ _ ?_
  --> ⊢ cone (C … * ∑ c_1, (pderiv (b, c_1)) ((pderiv (a, c_1)) (T a b c p q r))) = cone (C (↑p * (2 * ↑p - 1) * ((↑p + ↑q + ↑r) * (2 * (↑p + ↑q + ↑r) + 1)))) * cone (mono a b c (p - 1) q r)
  have := TdTd_mono D p q r
  --> this : ∑ i, cone ((Td b i) ((Td a i) (mono a b c p q r))) = ↑p * (2 * ↑p - 1) * ((↑p + ↑q + ↑r) * (2 * (↑p + ↑q + ↑r) + 1)) * cone (mono a b c (p - 1) q r)
  simp only [← Td_congr (Td_congr k _ _)] at this
  --> this : ∑ x, cone ((Td b x) ((Td a x) (T a b c p q r))) = …
  simp only [Td_Hm H.1, End_C, Td_Hm (Hm_pd' H.2.1 D.1 _)] at this
  --> this : ∑ x, cone (C (2 * ↑(p + q) - 1) * (C (2 * ↑(p + r) - 1) * (pderiv (b, x)) ((pderiv (a, x)) (T a b c p q r)))) = …
  simp only [Fin.sum_univ_three, map_add, map_sub, map_mul, map_natCast, map_ofNat, map_one] at this ⊢
  --> this : (2 * ↑(p + q) - 1) * ((2 * ↑(p + r) - 1) * cone ((pderiv (b, 0)) ((pderiv (a, 0)) (T a b c p q r)))) + (2 * ↑(p + q) - 1) * ((2 * ↑(p + r) - 1) * cone ((pderiv (b, 1)) ((pderiv (a, 1)) (T a b c p q r)))) + (2 * ↑(p + q) - 1) * ((2 * ↑(p + r) - 1) * cone ((pderiv (b, 2)) ((pderiv (a, 2)) (T a b c p q r)))) = …
  --> ⊢ (2 * ↑(p + q) - 1) * (2 * ↑(p + r) - 1) * (cone ((pderiv (b, 0)) ((pderiv (a, 0)) (T a b c p q r))) + cone ((pderiv (b, 1)) ((pderiv (a, 1)) (T a b c p q r))) + cone ((pderiv (b, 2)) ((pderiv (a, 2)) (T a b c p q r)))) = ↑p * (2 * ↑p - 1) * … * cone (mono a b c (p - 1) q r)
  linear_combination this

def alpha (a b c s t : ℕ) : ℝ :=
  let half (v : ℝ) : ℝ := v * (v - 1) / 2
  let u : ℝ := 4 * (a : ℝ) ^ 2 - 1
  let v : ℝ := 4 * (b : ℝ) ^ 2 - 1
  if s = 0 then if t = 0 then 1 else half (b + c - a) / v else if t = 0 then half (a + c - b) / u
  else half (a + b - c) * half (a + b + c + 1) / (u * v)

lemma G_T (D : Three a b c) (p q r) : G a b * T a b c p q r = T a b c (p + 1) q r
    + G b b * (C (alpha (p + q) (p + r) (q + r) 0 1) * T a b c p (q + 1) (r - 1))
    + G a a * (C (alpha (p + q) (p + r) (q + r) 1 0) * T a b c p (q - 1) (r + 1))
    + G a a * G b b * (C (alpha (p + q) (p + r) (q + r) 1 1) * T a b c (p - 1) q r) := by
  have h1 := Pu_pd_T D p q r
  --> h1 : ∑ i, Pu b (p + r) i ((pderiv (a, i)) (T a b c p q r)) = C (↑q * (2 * ↑q - 1) / (2 * ↑(p + q) - 1)) * T a b c p (q - 1) (r + 1)
  have h2 := Pu_pd_T D.l p r q
  --> h2 : ∑ i, Pu a (p + q) i ((pderiv (b, i)) (T b a c p r q)) = C (↑r * (2 * ↑r - 1) / (2 * ↑(p + r) - 1)) * T b a c p (r - 1) (q + 1)
  have h3 := pd_pd_T D p q r
  --> h3 : ∑ i, (pderiv (b, i)) ((pderiv (a, i)) (T a b c p q r)) = C (↑p * (2 * ↑p - 1) * ((↑p + ↑q + ↑r) * (2 * (↑p + ↑q + ↑r) + 1)) / ((2 * ↑(p + q) - 1) * (2 * ↑(p + r) - 1))) * T a b c (p - 1) q r
  obtain ⟨H, k⟩ := T_spec D p q r
  --> H : Tri a b c (p + q) (p + r) (q + r) (T a b c p q r)
  --> k : cone (T a b c p q r) = cone (mono a b c p q r)
  obtain ⟨U, e⟩ := H.up D
  --> U : Tri a b c (p + q + 1) (p + r + 1) (q + r) (∑ i, Pu b (p + r) i (Pu a (p + q) i (T a b c p q r)))
  --> e : cone (∑ i, Pu b (p + r) i (Pu a (p + q) i (T a b c p q r))) = cone (G a b) * cone (T a b c p q r)
  have h0 := eq_T D U.1 U.2.1 U.2.2 one_ne_zero 1 (p + 1) q r (by rw [map_mul, e, k]; simp [mono]; /-> ⊢ cone (G a b) * (cone (G a b) ^ p * cone (G a c) ^ q * cone (G b c) ^ r) = cone (G a b) ^ (p + 1) * cone (G a c) ^ q * cone (G b c) ^ r -/ ring)
  --> h0 : ∑ i, Pu b (p + r) i (Pu a (p + q) i (T a b c p q r)) = C (1 / 1) * T a b c (p + 1) q r
  have f (l : ℝ) : 4 * l ^ 2 - 1 = (2 * l + 1) * (2 * l - 1) := by ring
  have a1 : alpha (p + q) (p + r) (q + r) 1 0 = (2 * (p + q : ℕ) + 1 : ℝ)⁻¹ * (q * (2 * q - 1) / (2 * (p + q : ℕ) - 1)) := by
    simp only [alpha, f, div_eq_mul_inv, mul_inv]; norm_num; /-> ⊢ (↑p + ↑q + (↑q + ↑r) - (↑p + ↑r)) * (↑p + ↑q + (↑q + ↑r) - (↑p + ↑r) - 1) * (1 / 2) * ((2 * (↑p + ↑q) + 1)⁻¹ * (2 * (↑p + ↑q) - 1)⁻¹) = (2 * (↑p + ↑q) + 1)⁻¹ * (↑q * (2 * ↑q - 1) * (2 * (↑p + ↑q) - 1)⁻¹) -/ ring
  have a2 : alpha (p + q) (p + r) (q + r) 0 1 = (2 * (p + r : ℕ) + 1 : ℝ)⁻¹ * (r * (2 * r - 1) / (2 * (p + r : ℕ) - 1)) := by
    simp only [alpha, f, div_eq_mul_inv, mul_inv]; norm_num; /-> ⊢ (↑p + ↑r + (↑q + ↑r) - (↑p + ↑q)) * (↑p + ↑r + (↑q + ↑r) - (↑p + ↑q) - 1) * (1 / 2) * ((2 * (↑p + ↑r) + 1)⁻¹ * (2 * (↑p + ↑r) - 1)⁻¹) = (2 * (↑p + ↑r) + 1)⁻¹ * (↑r * (2 * ↑r - 1) * (2 * (↑p + ↑r) - 1)⁻¹) -/ ring
  have a3 : alpha (p + q) (p + r) (q + r) 1 1 = (2 * (p + q : ℕ) + 1 : ℝ)⁻¹ * (2 * (p + r : ℕ) + 1 : ℝ)⁻¹ *
      (p * (2 * p - 1) * ((p + q + r) * (2 * (p + q + r) + 1)) / ((2 * (p + q : ℕ) - 1) * (2 * (p + r : ℕ) - 1))) := by
    simp only [alpha, f, div_eq_mul_inv, mul_inv]; norm_num; /-> ⊢ (↑p + ↑q + (↑p + ↑r) - (↑q + ↑r)) * (↑p + ↑q + (↑p + ↑r) - (↑q + ↑r) - 1) * (1 / 2) * ((↑p + ↑q + (↑p + ↑r) + (↑q + ↑r) + 1) * (↑p + ↑q + (↑p + ↑r) + (↑q + ↑r)) * (1 / 2)) * ((2 * (↑p + ↑q) + 1)⁻¹ * (2 * (↑p + ↑q) - 1)⁻¹ * ((2 * (↑p + ↑r) + 1)⁻¹ * (2 * (↑p + ↑r) - 1)⁻¹)) = (2 * (↑p + ↑q) + 1)⁻¹ * (2 * (↑p + ↑r) + 1)⁻¹ * (… * ((2 * (↑p + ↑q) - 1)⁻¹ * (2 * (↑p + ↑r) - 1)⁻¹)) -/ ring
  simp only [T_l b a c] at h2
  --> h2 : ∑ x, Pu a (p + q) x ((pderiv (b, x)) (T a b c p q r)) = … * T a b c p (q + 1) (r - 1)
  simp only [div_one, map_one, one_mul] at h0
  --> h0 : ∑ i, Pu b (p + r) i (Pu a (p + q) i (T a b c p q r)) = T a b c (p + 1) q r
  rw [a1, a2, a3, C_mul, C_mul, C_mul, C_mul, mul_assoc (C _), mul_assoc (C _), mul_assoc (C _ * C _), ← h0, ← h1, ← h2, ← h3]
  --> ⊢ G a b * T a b c p q r = ∑ i, Pu b (p + r) i (Pu a (p + q) i (T a b c p q r)) + G b b * (C (2 * ↑(p + r) + 1)⁻¹ * ∑ x, Pu a (p + q) x ((pderiv (b, x)) (T a b c p q r))) + G a a * (C (2 * ↑(p + q) + 1)⁻¹ * ∑ i, Pu b (p + r) i ((pderiv (a, i)) (T a b c p q r))) + G a a * G b b * (C (2 * ↑(p + q) + 1)⁻¹ * C (2 * ↑(p + r) + 1)⁻¹ * ∑ i, (pderiv (b, i)) ((pderiv (a, i)) (T a b c p q r)))
  simp only [Pu, map_sub, pderiv_mul, pderiv_C, pd_X, pd_G, D.1, if_false, pd_comm (b, _) (a, _)]
  rw [G]; simp only [Fin.sum_univ_three]; ring

abbrev Ok (l m n : ℕ) : Prop := l ≤ m + n ∧ m ≤ l + n ∧ n ≤ l + m
abbrev Ok2 (l m n : ℕ) : Prop := Ok l m n ∧ (l + m + n) % 2 = 0
/-- The invariant harmonic of degrees `l`, `m` and `n`, if there is one. -/
def Y (a b c : Fin 3) (l m n : ℕ) : R9 := if Ok2 l m n then T a b c ((l + m - n) / 2) ((l + n - m) / 2) ((m + n - l) / 2) else 0
lemma Y_eq {l m n} (p q r) (h : l = p + q ∧ m = p + r ∧ n = q + r) : Y a b c l m n = T a b c p q r := by
  rw [Y, if_pos (by unfold Ok2 Ok; omega)]; /-> ⊢ T a b c ((l + m - n) / 2) ((l + n - m) / 2) ((m + n - l) / 2) = T a b c p q r -/ congr 1 <;> omega
lemma Ok2.ex {l m n} (h : Ok2 l m n) : ∃ p q r, l = p + q ∧ m = p + r ∧ n = q + r :=
  ⟨(l + m - n) / 2, (l + n - m) / 2, (m + n - l) / 2, by unfold Ok2 Ok at h; /-> h : (l ≤ m + n ∧ m ≤ l + n ∧ n ≤ l + m) ∧ (l + m + n) % 2 = 0  ⊢ l = (l + m - n) / 2 + (l + n - m) / 2 ∧ m = (l + m - n) / 2 + (m + n - l) / 2 ∧ n = (l + n - m) / 2 + (m + n - l) / 2 -/ omega⟩
lemma Y_l (a b c l m n) : Y a b c l m n = Y b a c m l n :=
  if_congr (by unfold Ok2 Ok; omega) (by rw [T_l, add_comm l m]) rfl
lemma Y_r (a b c l m n) : Y a b c l m n = Y a c b l n m :=
  if_congr (by unfold Ok2 Ok; omega) (by rw [T_r, add_comm m n]) rfl
lemma Y_tri (D : Three a b c) (l m n) : Tri a b c l m n (Y a b c l m n) := by
  by_cases h : Ok2 l m n
  --> h : Ok2 l m n
  · obtain ⟨p, q, r, rfl, rfl, rfl⟩ := h.ex
    --> p q r : ℕ;  h : Ok2 (p + q) (p + r) (q + r)
    --> ⊢ Tri a b c (p + q) (p + r) (q + r) (Y a b c (p + q) (p + r) (q + r))
    rw [Y_eq p q r (by omega)]; /-> ⊢ Tri a b c (p + q) (p + r) (q + r) (T a b c p q r) -/ exact (T_spec D p q r).1
  --> h : ¬Ok2 l m n
  · rw [Y, if_neg h]; /-> ⊢ Tri a b c l m n 0 -/ exact ⟨zero_mem _, zero_mem _, zero_mem _⟩
lemma alpha_ok {l m n s t} (h : Ok2 l m n) (hs : s < 2) (ht : t < 2) :
    alpha l m n s t = 0 ∨ (Ok2 (l + 1 - 2 * s) (m + 1 - 2 * t) n ∧ s ≤ l ∧ t ≤ m) := by
  obtain ⟨p, q, r, rfl, rfl, rfl⟩ := h.ex
  --> p q r : ℕ;  h : Ok2 (p + q) (p + r) (q + r)
  --> ⊢ alpha (p + q) (p + r) (q + r) s t = 0 ∨ Ok2 (p + q + 1 - 2 * s) (p + r + 1 - 2 * t) (q + r) ∧ s ≤ p + q ∧ t ≤ p + r
  rw [or_iff_not_imp_right]; intro k; unfold Ok2 Ok at k
  --> k : ¬(((p + q + 1 - 2 * s ≤ p + r + 1 - 2 * t + (q + r) ∧ p + r + 1 - 2 * t ≤ p + q + 1 - 2 * s + (q + r) ∧ q + r ≤ p + q + 1 - 2 * s + (p + r + 1 - 2 * t)) ∧ (p + q + 1 - 2 * s + (p + r + 1 - 2 * t) + (q + r)) % 2 = 0) ∧ s ≤ p + q ∧ t ≤ p + r)
  --> ⊢ alpha (p + q) (p + r) (q + r) s t = 0
  interval_cases s <;> interval_cases t
  --> hs ht : 0 < 2
  --> k : ¬(((p + q + 1 - 2 * 0 ≤ p + r + 1 - 2 * 0 + (q + r) ∧ p + r + 1 - 2 * 0 ≤ p + q + 1 - 2 * 0 + (q + r) ∧ q + r ≤ p + q + 1 - 2 * 0 + (p + r + 1 - 2 * 0)) ∧ (p + q + 1 - 2 * 0 + (p + r + 1 - 2 * 0) + (q + r)) % 2 = 0) ∧ 0 ≤ p + q ∧ 0 ≤ p + r)
  --> ⊢ alpha (p + q) (p + r) (q + r) 0 0 = 0
  · omega
  --> hs : 0 < 2;  ht : 1 < 2
  --> k : ¬(((p + q + 1 - 2 * 0 ≤ p + r + 1 - 2 * 1 + (q + r) ∧ p + r + 1 - 2 * 1 ≤ p + q + 1 - 2 * 0 + (q + r) ∧ q + r ≤ p + q + 1 - 2 * 0 + (p + r + 1 - 2 * 1)) ∧ (p + q + 1 - 2 * 0 + (p + r + 1 - 2 * 1) + (q + r)) % 2 = 0) ∧ 0 ≤ p + q ∧ 1 ≤ p + r)
  --> ⊢ alpha (p + q) (p + r) (q + r) 0 1 = 0
  · obtain rfl : r = 0 := by omega
    --> ⊢ alpha (p + q) (p + 0) (q + 0) 0 1 = 0
    simp [alpha]
  --> hs : 1 < 2;  ht : 0 < 2
  --> k : ¬(((p + q + 1 - 2 * 1 ≤ p + r + 1 - 2 * 0 + (q + r) ∧ p + r + 1 - 2 * 0 ≤ p + q + 1 - 2 * 1 + (q + r) ∧ q + r ≤ p + q + 1 - 2 * 1 + (p + r + 1 - 2 * 0)) ∧ (p + q + 1 - 2 * 1 + (p + r + 1 - 2 * 0) + (q + r)) % 2 = 0) ∧ 1 ≤ p + q ∧ 0 ≤ p + r)
  --> ⊢ alpha (p + q) (p + r) (q + r) 1 0 = 0
  · obtain rfl : q = 0 := by omega
    --> ⊢ alpha (p + 0) (p + r) (0 + r) 1 0 = 0
    simp [alpha]
  --> hs ht : 1 < 2
  --> k : ¬(((p + q + 1 - 2 * 1 ≤ p + r + 1 - 2 * 1 + (q + r) ∧ p + r + 1 - 2 * 1 ≤ p + q + 1 - 2 * 1 + (q + r) ∧ q + r ≤ p + q + 1 - 2 * 1 + (p + r + 1 - 2 * 1)) ∧ (p + q + 1 - 2 * 1 + (p + r + 1 - 2 * 1) + (q + r)) % 2 = 0) ∧ 1 ≤ p + q ∧ 1 ≤ p + r)
  --> ⊢ alpha (p + q) (p + r) (q + r) 1 1 = 0
  · obtain rfl : p = 0 := by omega
    --> ⊢ alpha (0 + q) (0 + r) (q + r) 1 1 = 0
    simp [alpha]
lemma G_Y (D : Three a b c) {l m n} (h : Ok2 l m n) : G a b * Y a b c l m n = ∑ s ∈ .range 2, ∑ t ∈ .range 2,
    G a a ^ s * G b b ^ t * (C (alpha l m n s t) * Y a b c (l + 1 - 2 * s) (m + 1 - 2 * t) n) := by
  obtain ⟨p, q, r, rfl, rfl, rfl⟩ := h.ex
  --> p q r : ℕ;  h : Ok2 (p + q) (p + r) (q + r)
  --> ⊢ G a b * Y a b c (p + q) (p + r) (q + r) = ∑ s ∈ Finset.range 2, ∑ t ∈ Finset.range 2, G a a ^ s * G b b ^ t * (C (alpha (p + q) (p + r) (q + r) s t) * Y a b c (p + q + 1 - 2 * s) (p + r + 1 - 2 * t) (q + r))
  have k s t (hs : s < 2) (ht : t < 2) : C (alpha (p + q) (p + r) (q + r) s t) * Y a b c (p + q + 1 - 2 * s) (p + r + 1 - 2 * t) (q + r)
      = C (alpha (p + q) (p + r) (q + r) s t) * T a b c (p + 1 - s - t) (q + t - s) (r + s - t) := by
    rcases alpha_ok h hs ht with e | e
    --> e : alpha (p + q) (p + r) (q + r) s t = 0
    · simp [e]
    --> e : Ok2 (p + q + 1 - 2 * s) (p + r + 1 - 2 * t) (q + r) ∧ s ≤ p + q ∧ t ≤ p + r
    · rw [Y_eq]; unfold Ok2 Ok at e; /-> e : ((p + q + 1 - 2 * s ≤ p + r + 1 - 2 * t + (q + r) ∧ p + r + 1 - 2 * t ≤ p + q + 1 - 2 * s + (q + r) ∧ q + r ≤ p + q + 1 - 2 * s + (p + r + 1 - 2 * t)) ∧ (p + q + 1 - 2 * s + (p + r + 1 - 2 * t) + (q + r)) % 2 = 0) ∧ s ≤ p + q ∧ t ≤ p + r  ⊢ p + q + 1 - 2 * s = p + 1 - s - t + (q + t - s) ∧ p + r + 1 - 2 * t = p + 1 - s - t + (r + s - t) ∧ q + r = q + t - s + (r + s - t) -/ omega
  rw [Y_eq p q r (by omega), G_T D]
  --> ⊢ T a b c (p + 1) q r + G b b * (C (alpha (p + q) (p + r) (q + r) 0 1) * T a b c p (q + 1) (r - 1)) + G a a * (C (alpha (p + q) (p + r) (q + r) 1 0) * T a b c p (q - 1) (r + 1)) + G a a * G b b * (C (alpha (p + q) (p + r) (q + r) 1 1) * T a b c (p - 1) q r) = …
  simp (disch := omega) only [Finset.sum_range_succ, Finset.sum_range_zero, k]
  simp [show alpha (p + q) (p + r) (q + r) 0 0 = 1 from rfl]; /-> ⊢ … = T a b c (p + 1) q r + G b b * (C (alpha (p + q) (p + r) (q + r) 0 1) * T a b c p (q + 1) (r - 1)) + (G a a * (C (alpha (p + q) (p + r) (q + r) 1 0) * T a b c p (q - 1) (r + 1)) + G a a * G b b * (C (alpha (p + q) (p + r) (q + r) 1 1) * T a b c (p - 1) q r)) -/ ring

/-- The monic Laguerre polynomial of the squared length of the vector `a`. -/
def Lg (a : Fin 3) (l : ℕ) : ℕ → R9
  | 0 => 1
  | n + 1 => G a a * Lg a (l + 1) n - C (2 * n + 2 * l + 3 : ℝ) * Lg a l n
lemma Lg_down (a l n) : G a a * Lg a (l + 1) n = Lg a l (n + 1) + (2 * n + 2 * l + 3) * Lg a l n := by
  simp [Lg, map_ofNat]
lemma Lg_down' (a l) (n : ℕ) : n * (G a a * Lg a (l + 1) (n - 1)) = n * (Lg a l n + (2 * n + 2 * l + 1) * Lg a l (n - 1)) := by
  cases n
  --> ⊢ ↑0 * (G a a * Lg a (l + 1) (0 - 1)) = ↑0 * (Lg a l 0 + (2 * ↑0 + 2 * ↑l + 1) * Lg a l (0 - 1))
  · simp
  --> ⊢ ↑(n✝ + 1) * (G a a * Lg a (l + 1) (n✝ + 1 - 1)) = ↑(n✝ + 1) * (Lg a l (n✝ + 1) + (2 * ↑(n✝ + 1) + 2 * ↑l + 1) * Lg a l (n✝ + 1 - 1))
  · rw [Lg_down]; simp only [Nat.add_sub_cancel]; push_cast; /-> ⊢ (↑n✝ + 1) * (Lg a l (n✝ + 1) + (2 * ↑n✝ + 2 * ↑l + 3) * Lg a l n✝) = (↑n✝ + 1) * (Lg a l (n✝ + 1) + (2 * (↑n✝ + 1) + 2 * ↑l + 1) * Lg a l n✝) -/ ring
lemma Lg_up (a l n) : Lg a l n = Lg a (l + 1) n + 2 * n * Lg a (l + 1) (n - 1) := by
  induction n generalizing l with
  --> ⊢ Lg a l 0 = Lg a (l + 1) 0 + 2 * ↑0 * Lg a (l + 1) (0 - 1)
  | zero => simp [Lg]
  | succ n ih =>
    --> ih : ∀ (l : ℕ), Lg a l n = Lg a (l + 1) n + 2 * ↑n * Lg a (l + 1) (n - 1)
    --> ⊢ Lg a l (n + 1) = Lg a (l + 1) (n + 1) + 2 * ↑(n + 1) * Lg a (l + 1) (n + 1 - 1)
    have h1 := Lg_down a (l + 1) n; have h2 := Lg_down' a (l + 1) n
    --> h1 : G a a * Lg a (l + 1 + 1) n = Lg a (l + 1) (n + 1) + (2 * ↑n + 2 * ↑(l + 1) + 3) * Lg a (l + 1) n
    --> h2 : ↑n * (G a a * Lg a (l + 1 + 1) (n - 1)) = ↑n * (Lg a (l + 1) n + (2 * ↑n + 2 * ↑(l + 1) + 1) * Lg a (l + 1) (n - 1))
    push_cast at *
    --> h1 : G a a * Lg a (l + 1 + 1) n = Lg a (l + 1) (n + 1) + (2 * ↑n + 2 * (↑l + 1) + 3) * Lg a (l + 1) n
    --> h2 : … = ↑n * (Lg a (l + 1) n + (2 * ↑n + 2 * (↑l + 1) + 1) * Lg a (l + 1) (n - 1))
    --> ⊢ Lg a l (n + 1) = Lg a (l + 1) (n + 1) + 2 * (↑n + 1) * Lg a (l + 1) n
    linear_combination h1 + 2 * h2 - Lg_down a l n + G a a * ih (l + 1) - (2 * n + 2 * l + 3) * ih l
lemma Lg_mid (a l n) : G a a * Lg a l n = Lg a l (n + 1) + (4 * n + 2 * l + 3) * Lg a l n + 2 * n * (2 * n + 2 * l + 1) * Lg a l (n - 1) := by
  linear_combination G a a * Lg_up a l n + Lg_down a l n + 2 * Lg_down' a l n
lemma pd_Lg (u a l n) : pderiv u (Lg a l n) = C (n : ℝ) * (Lg a (l + 1) (n - 1) * pderiv u (G a a)) := by
  induction n generalizing l with
  --> ⊢ (pderiv u) (Lg a l 0) = C ↑0 * (Lg a (l + 1) (0 - 1) * (pderiv u) (G a a))
  | zero => simp [Lg]
  | succ n ih =>
    --> ih : ∀ (l : ℕ), (pderiv u) (Lg a l n) = C ↑n * (Lg a (l + 1) (n - 1) * (pderiv u) (G a a))
    --> ⊢ (pderiv u) (Lg a l (n + 1)) = C ↑(n + 1) * (Lg a (l + 1) (n + 1 - 1) * (pderiv u) (G a a))
    have h2 := Lg_down' a (l + 1) n
    --> h2 : ↑n * (G a a * Lg a (l + 1 + 1) (n - 1)) = ↑n * (Lg a (l + 1) n + (2 * ↑n + 2 * ↑(l + 1) + 1) * Lg a (l + 1) (n - 1))
    rw [Lg, map_sub, pderiv_C_mul, pderiv_mul, ih, ih]
    --> ⊢ (pderiv u) (G a a) * Lg a (l + 1) n + G a a * (C ↑n * (Lg a (l + 1 + 1) (n - 1) * (pderiv u) (G a a))) - C (2 * ↑n + 2 * ↑l + 3) * (C ↑n * (Lg a (l + 1) (n - 1) * (pderiv u) (G a a))) = …
    simp only [map_add, map_mul, map_natCast, map_ofNat]; push_cast at *
    --> h2 : … = ↑n * (Lg a (l + 1) n + (2 * ↑n + 2 * (↑l + 1) + 1) * Lg a (l + 1) (n - 1))
    --> ⊢ (pderiv u) (G a a) * Lg a (l + 1) n + G a a * (↑n * …) - (2 * ↑n + 2 * ↑l + 3) * (↑n * …) = (↑n + 1) * (Lg a (l + 1) n * (pderiv u) (G a a))
    linear_combination pderiv u (G a a) * h2
lemma Hm_mul {l h f} (H : h ∈ Hm a l) (hf : ∀ i, pderiv (a, i) f = 0) : f * h ∈ Hm a l :=
  ⟨by simp [La_mul, La_eq a f, hf, H.1], by simp [Eu_mul, Eu_eq a f, hf, H.2, mul_left_comm]⟩
lemma Hm_Lg {l h} (H : h ∈ Hm a l) (e : b ≠ a) (k n) : Lg b k n * h ∈ Hm a l := Hm_mul H fun i => by simp [pd_Lg, pd_G, e]
lemma Hm_pow {l h} (H : h ∈ Hm a l) (e : b ≠ a) (n : ℕ) : G b b ^ n * h ∈ Hm a l := Hm_mul H fun i => by simp [pd_G, e]

def Na (a : Fin 3) : Module.End ℝ R9 := ∑ i, Ni (a, i)
lemma Na_Lg {l : ℕ} {h} (H : h ∈ Hm a l) (n) : Na a (Lg a l n * h) = ((2 * n + l : ℕ) : ℝ) • (Lg a l n * h) := by
  have h0 p : Na a p = Eu a p - La a p := by simp [Na, Ni_eq, Eu_eq, La_eq]
  have h1 : Eu a (Lg a l n) = 2 * n * (G a a * Lg a (l + 1) (n - 1)) := by
    simp only [Eu_eq, pd_Lg, pd_G]; simp [G, Fin.sum_univ_three]; /-> ⊢ X (a, 0) * (↑n * (Lg a (l + 1) (n - 1) * (X (a, 0) + X (a, 0)))) + X (a, 1) * (↑n * (Lg a (l + 1) (n - 1) * (X (a, 1) + X (a, 1)))) + X (a, 2) * (↑n * (Lg a (l + 1) (n - 1) * (X (a, 2) + X (a, 2)))) = 2 * ↑n * ((X (a, 0) * X (a, 0) + X (a, 1) * X (a, 1) + X (a, 2) * X (a, 2)) * Lg a (l + 1) (n - 1)) -/ ring
  have h2 : La a (Lg a l n) = n * (4 * (n - 1 : ℕ) * (G a a * Lg a (l + 1 + 1) (n - 1 - 1)) + 6 * Lg a (l + 1) (n - 1)) := by
    simp only [La_eq, pd_Lg, pd_G, pderiv_mul]; simp [G, Fin.sum_univ_three]; ring
  have h3 : ∑ i, pderiv (a, i) (Lg a l n) * pderiv (a, i) h = 2 * n * Lg a (l + 1) (n - 1) * Eu a h := by
    simp only [Eu_eq, pd_Lg, pd_G]; simp [Fin.sum_univ_three]; /-> ⊢ ↑n * (Lg a (l + 1) (n - 1) * (X (a, 0) + X (a, 0))) * (pderiv (a, 0)) h + ↑n * (Lg a (l + 1) (n - 1) * (X (a, 1) + X (a, 1))) * (pderiv (a, 1)) h + ↑n * (Lg a (l + 1) (n - 1) * (X (a, 2) + X (a, 2))) * (pderiv (a, 2)) h = 2 * ↑n * Lg a (l + 1) (n - 1) * (X (a, 0) * (pderiv (a, 0)) h + X (a, 1) * (pderiv (a, 1)) h + X (a, 2) * (pderiv (a, 2)) h) -/ ring
  rw [h0, Eu_mul, La_mul, h1, h2, h3, H.1, H.2, smul_eq_C_mul]
  --> ⊢ 2 * ↑n * (G a a * Lg a (l + 1) (n - 1)) * h + Lg a l n * (C ↑l * h) - (↑n * (4 * ↑(n - 1) * (G a a * Lg a (l + 1 + 1) (n - 1 - 1)) + 6 * Lg a (l + 1) (n - 1)) * h + 2 * (2 * ↑n * Lg a (l + 1) (n - 1) * (C ↑l * h)) + Lg a l n * 0) = C ↑(2 * n + l) * (Lg a l n * h)
  simp only [map_natCast]
  --> ⊢ … + Lg a l n * (↑l * h) - (… + 2 * (2 * ↑n * Lg a (l + 1) (n - 1) * (↑l * h)) + Lg a l n * 0) = ↑(2 * n + l) * (Lg a l n * h)
  rcases n with _ | n
  --> h1 : (Eu a) (Lg a l 0) = 2 * ↑0 * (G a a * Lg a (l + 1) (0 - 1))
  --> h2 : (La a) (Lg a l 0) = ↑0 * (4 * ↑(0 - 1) * (G a a * Lg a (l + 1 + 1) (0 - 1 - 1)) + 6 * Lg a (l + 1) (0 - 1))
  --> h3 : ∑ i, (pderiv (a, i)) (Lg a l 0) * (pderiv (a, i)) h = 2 * ↑0 * Lg a (l + 1) (0 - 1) * (Eu a) h
  --> ⊢ 2 * ↑0 * (G a a * Lg a (l + 1) (0 - 1)) * h + Lg a l 0 * (↑l * h) - (↑0 * (4 * ↑(0 - 1) * (G a a * Lg a (l + 1 + 1) (0 - 1 - 1)) + 6 * Lg a (l + 1) (0 - 1)) * h + 2 * (2 * ↑0 * Lg a (l + 1) (0 - 1) * (↑l * h)) + Lg a l 0 * 0) = ↑(2 * 0 + l) * (Lg a l 0 * h)
  · simp; /-> ⊢ Lg a l 0 * (↑l * h) = ↑l * (Lg a l 0 * h) -/ ring
  --> h1 : (Eu a) (Lg a l (n + 1)) = 2 * ↑(n + 1) * (G a a * Lg a (l + 1) (n + 1 - 1))
  --> h2 : (La a) (Lg a l (n + 1)) = ↑(n + 1) * (4 * ↑(n + 1 - 1) * (G a a * Lg a (l + 1 + 1) (n + 1 - 1 - 1)) + 6 * Lg a (l + 1) (n + 1 - 1))
  --> h3 : ∑ i, (pderiv (a, i)) (Lg a l (n + 1)) * (pderiv (a, i)) h = 2 * ↑(n + 1) * Lg a (l + 1) (n + 1 - 1) * (Eu a) h
  --> ⊢ 2 * ↑(n + 1) * (G a a * Lg a (l + 1) (n + 1 - 1)) * h + Lg a l (n + 1) * (↑l * h) - (↑(n + 1) * (4 * ↑(n + 1 - 1) * (G a a * Lg a (l + 1 + 1) (n + 1 - 1 - 1)) + 6 * Lg a (l + 1) (n + 1 - 1)) * h + 2 * (2 * ↑(n + 1) * Lg a (l + 1) (n + 1 - 1) * (↑l * h)) + Lg a l (n + 1) * 0) = ↑(2 * (n + 1) + l) * (Lg a l (n + 1) * h)
  have h4 := Lg_down' a (l + 1) n
  --> h4 : ↑n * (G a a * Lg a (l + 1 + 1) (n - 1)) = ↑n * (Lg a (l + 1) n + (2 * ↑n + 2 * ↑(l + 1) + 1) * Lg a (l + 1) (n - 1))
  push_cast at *
  --> h1 : (Eu a) (Lg a l (n + 1)) = 2 * (↑n + 1) * (G a a * Lg a (l + 1) n)
  --> h2 : (La a) (Lg a l (n + 1)) = (↑n + 1) * (4 * ↑n * (G a a * Lg a (l + 1 + 1) (n - 1)) + 6 * Lg a (l + 1) n)
  --> h3 : ∑ i, (pderiv (a, i)) (Lg a l (n + 1)) * (pderiv (a, i)) h = 2 * (↑n + 1) * Lg a (l + 1) n * (Eu a) h
  --> h4 : … = ↑n * (Lg a (l + 1) n + (2 * ↑n + 2 * (↑l + 1) + 1) * Lg a (l + 1) (n - 1))
  --> ⊢ 2 * (↑n + 1) * (G a a * Lg a (l + 1) n) * h + Lg a l (n + 1) * (↑l * h) - ((↑n + 1) * (4 * ↑n * (G a a * Lg a (l + 1 + 1) (n - 1)) + 6 * Lg a (l + 1) n) * h + 2 * (2 * (↑n + 1) * Lg a (l + 1) n * (↑l * h)) + Lg a l (n + 1) * 0) = (2 * (↑n + 1) + ↑l) * (Lg a l (n + 1) * h)
  linear_combination (n + 1) * h * (2 * Lg_down a l n - 4 * h4 + 2 * (2 * n + 2 * l + 3) * Lg_up a l n)

def nr (l n : ℕ) : ℝ := ∏ k ∈ .range n, (2 * (k : ℝ) + 2) * (2 * (k : ℝ) + 2 * (l : ℝ) + 3)
lemma gi_C (r) (p : R9) : gi (C r * p) = r * gi p := by simp [C_mul']
lemma gi_Lg {l l' : ℕ} {h h'} (H : h ∈ Hm a l) (H' : h' ∈ Hm a l') (n n') :
    gi (Lg a l n * h * (Lg a l' n' * h')) = (if l = l' ∧ n = n' then nr l n else 0) * gi (h * h') := by
  let F n n' := gi (Lg a l n * h * (Lg a l' n' * h'))
  have z n n' (e : 2 * n + l ≠ 2 * n' + l') : F n n' = 0 := by
    have s (p q : R9) : gi (p * Na a q) = gi (q * Na a p) := by
      simp only [Na, LinearMap.sum_apply, Finset.mul_sum, map_sum, gi_Ni]; /-> ⊢ ∑ x, gi ((pderiv (a, x)) p * (pderiv (a, x)) q) = ∑ x, gi ((pderiv (a, x)) q * (pderiv (a, x)) p) -/ simp only [mul_comm]
    have := s (Lg a l' n' * h') (Lg a l n * h)
    --> this : gi (Lg a l' n' * h' * (Na a) (Lg a l n * h)) = gi (Lg a l n * h * (Na a) (Lg a l' n' * h'))
    rw [Na_Lg H, Na_Lg H', mul_smul_comm, mul_smul_comm, map_smul, map_smul, mul_comm (Lg a l' n' * h')] at this
    --> this : ↑(2 * n + l) • gi (Lg a l n * h * (Lg a l' n' * h')) = ↑(2 * n' + l') • gi (Lg a l n * h * (Lg a l' n' * h'))
    exact (mul_eq_mul_right_iff.1 this).resolve_left (by exact_mod_cast e)
  have r n n' : F (n + 1) n' + (4 * n + 2 * l + 3) * F n n' + 2 * n * (2 * n + 2 * l + 1) * F (n - 1) n'
      = F n (n' + 1) + (4 * n' + 2 * l' + 3) * F n n' + 2 * n' * (2 * n' + 2 * l' + 1) * F n (n' - 1) := by
    simp only [F, ← gi_C, ← LinearMap.map_add]; refine congrArg gi ?_
    --> ⊢ Lg a l (n + 1) * h * (Lg a l' n' * h') + C (4 * ↑n + 2 * ↑l + 3) * (Lg a l n * h * (Lg a l' n' * h')) + C (2 * ↑n * (2 * ↑n + 2 * ↑l + 1)) * (Lg a l (n - 1) * h * (Lg a l' n' * h')) = Lg a l n * h * (Lg a l' (n' + 1) * h') + C (4 * ↑n' + 2 * ↑l' + 3) * (Lg a l n * h * (Lg a l' n' * h')) + C (2 * ↑n' * (2 * ↑n' + 2 * ↑l' + 1)) * (Lg a l n * h * (Lg a l' (n' - 1) * h'))
    simp only [map_add, map_mul, map_natCast, map_ofNat, map_one]
    --> ⊢ … + (4 * ↑n + 2 * ↑l + 3) * (Lg a l n * h * (Lg a l' n' * h')) + 2 * ↑n * (2 * ↑n + 2 * ↑l + 1) * … = … + (4 * ↑n' + 2 * ↑l' + 3) * (Lg a l n * h * (Lg a l' n' * h')) + 2 * ↑n' * (2 * ↑n' + 2 * ↑l' + 1) * …
    linear_combination h * h' * (Lg a l n * Lg_mid a l' n' - Lg a l' n' * Lg_mid a l n)
  have f0 : F 0 0 = gi (h * h') := by simp [F, Lg]
  change F n n' = _
  --> ⊢ F n n' = (if l = l' ∧ n = n' then nr l n else 0) * gi (h * h')
  clear_value F
  induction n generalizing n' with
  | zero =>
    --> ⊢ F 0 n' = (if l = l' ∧ 0 = n' then nr l 0 else 0) * gi (h * h')
    by_cases e : 2 * 0 + l = 2 * n' + l'
    swap; /-> e : ¬2 * 0 + l = 2 * n' + l' -/ · rw [z _ _ e, if_neg (by omega), zero_mul]
    --> e : 2 * 0 + l = 2 * n' + l'
    rcases n' with _ | k
    --> e : 2 * 0 + l = 2 * 0 + l'  ⊢ F 0 0 = (if l = l' ∧ 0 = 0 then nr l 0 else 0) * gi (h * h')
    · simp [show l = l' by omega, f0, nr]
    --> k : ℕ;  e : 2 * 0 + l = 2 * (k + 1) + l'
    --> ⊢ F 0 (k + 1) = (if l = l' ∧ 0 = k + 1 then nr l 0 else 0) * gi (h * h')
    · simpa [z 1 k (by omega), z 0 k (by omega), z 0 (k - 1) (by omega)] using (r 0 k).symm
  | succ n ih =>
    --> ih : ∀ (n' : ℕ), F n n' = (if l = l' ∧ n = n' then nr l n else 0) * gi (h * h')
    --> ⊢ F (n + 1) n' = (if l = l' ∧ n + 1 = n' then nr l (n + 1) else 0) * gi (h * h')
    by_cases e : 2 * (n + 1) + l = 2 * n' + l'
    swap; /-> e : ¬2 * (n + 1) + l = 2 * n' + l' -/ · rw [z _ _ e, if_neg (by omega), zero_mul]
    --> e : 2 * (n + 1) + l = 2 * n' + l'
    have := r n n'
    --> this : F (n + 1) n' + (4 * ↑n + 2 * ↑l + 3) * F n n' + 2 * ↑n * (2 * ↑n + 2 * ↑l + 1) * F (n - 1) n' = F n (n' + 1) + (4 * ↑n' + 2 * ↑l' + 3) * F n n' + 2 * ↑n' * (2 * ↑n' + 2 * ↑l' + 1) * F n (n' - 1)
    rw [z n n' (by omega), z (n - 1) n' (by omega), z n (n' + 1) (by omega), ih] at this
    --> this : F (n + 1) n' + (4 * ↑n + 2 * ↑l + 3) * 0 + 2 * ↑n * (2 * ↑n + 2 * ↑l + 1) * 0 = 0 + (4 * ↑n' + 2 * ↑l' + 3) * 0 + 2 * ↑n' * (2 * ↑n' + 2 * ↑l' + 1) * ((if l = l' ∧ n = n' - 1 then nr l n else 0) * gi (h * h'))
    rcases n' with _ | k
    --> e : 2 * (n + 1) + l = 2 * 0 + l'
    --> this : F (n + 1) 0 + (4 * ↑n + 2 * ↑l + 3) * 0 + 2 * ↑n * (2 * ↑n + 2 * ↑l + 1) * 0 = 0 + (4 * ↑0 + 2 * ↑l' + 3) * 0 + 2 * ↑0 * (2 * ↑0 + 2 * ↑l' + 1) * ((if l = l' ∧ n = 0 - 1 then nr l n else 0) * gi (h * h'))
    --> ⊢ F (n + 1) 0 = (if l = l' ∧ n + 1 = 0 then nr l (n + 1) else 0) * gi (h * h')
    · simpa using this
    --> k : ℕ;  e : 2 * (n + 1) + l = 2 * (k + 1) + l'
    --> this : F (n + 1) (k + 1) + (4 * ↑n + 2 * ↑l + 3) * 0 + 2 * ↑n * (2 * ↑n + 2 * ↑l + 1) * 0 = 0 + (4 * ↑(k + 1) + 2 * ↑l' + 3) * 0 + 2 * ↑(k + 1) * (2 * ↑(k + 1) + 2 * ↑l' + 1) * ((if l = l' ∧ n = k + 1 - 1 then nr l n else 0) * gi (h * h'))
    --> ⊢ F (n + 1) (k + 1) = (if l = l' ∧ n + 1 = k + 1 then nr l (n + 1) else 0) * gi (h * h')
    · simp only [Nat.add_sub_cancel, Nat.add_right_cancel_iff] at this ⊢
      --> this : … = … + … * ((if l = l' ∧ n = k then nr l n else 0) * gi (h * h'))
      --> ⊢ F (n + 1) (k + 1) = (if l = l' ∧ n = k then nr l (n + 1) else 0) * gi (h * h')
      split_ifs at this ⊢ with e
      --> e : l = l' ∧ n = k;  this : … = … + … * (nr l n * gi (h * h'))
      --> ⊢ F (n + 1) (k + 1) = nr l (n + 1) * gi (h * h')
      · obtain ⟨rfl, rfl⟩ := e
        --> H' : h' ∈ Hm a ↑l;  z : ∀ (n n' : ℕ), 2 * n + l ≠ 2 * n' + l → F n n' = 0
        --> r : ∀ (n n' : ℕ), … = F n (n' + 1) + (4 * ↑n' + 2 * ↑l + 3) * F n n' + 2 * ↑n' * (2 * ↑n' + 2 * ↑l + 1) * F n (n' - 1)
        --> ih : ∀ (n' : ℕ), F n n' = (if l = l ∧ n = n' then nr l n else 0) * gi (h * h')
        --> e : 2 * (n + 1) + l = 2 * (n + 1) + l
        --> this : F (n + 1) (n + 1) + (4 * ↑n + 2 * ↑l + 3) * 0 + 2 * ↑n * (2 * ↑n + 2 * ↑l + 1) * 0 = 0 + (4 * ↑(n + 1) + 2 * ↑l + 3) * 0 + 2 * ↑(n + 1) * (2 * ↑(n + 1) + 2 * ↑l + 1) * (nr l n * gi (h * h'))
        --> ⊢ F (n + 1) (n + 1) = nr l (n + 1) * gi (h * h')
        rw [nr, Finset.prod_range_succ, ← nr]; push_cast at this; /-> this : … = 0 + (4 * (↑n + 1) + 2 * ↑l + 3) * 0 + 2 * (↑n + 1) * (2 * (↑n + 1) + 2 * ↑l + 1) * (nr l n * gi (h * h'))  ⊢ F (n + 1) (n + 1) = nr l n * ((2 * ↑n + 2) * (2 * ↑n + 2 * ↑l + 3)) * gi (h * h') -/ linarith
      --> e : ¬(l = l' ∧ n = k);  this : … = … + … * (0 * gi (h * h'))  ⊢ F (n + 1) (k + 1) = 0 * gi (h * h')
      · linarith
lemma gi_pow {l l' : ℕ} {h h'} (H : h ∈ Hm a l) (H' : h' ∈ Hm a l') {s : ℕ} (hs : s < 2) :
    gi (G a a ^ s * h * h') = (if l = l' then (2 * l + 3 : ℝ) ^ s else 0) * gi (h * h') := by
  have h0 := gi_Lg H H' 0 0; have h1 := gi_Lg H H' 1 0
  --> h0 : gi (Lg a l 0 * h * (Lg a l' 0 * h')) = (if l = l' ∧ 0 = 0 then nr l 0 else 0) * gi (h * h')
  --> h1 : gi (Lg a l 1 * h * (Lg a l' 0 * h')) = (if l = l' ∧ 1 = 0 then nr l 1 else 0) * gi (h * h')
  simp only [Lg, one_mul, mul_one, sub_mul, mul_assoc, map_sub, gi_C, nr] at h0 h1
  --> h0 : gi (h * h') = (if l = l' ∧ True then ∏ k ∈ Finset.range 0, (2 * ↑k + 2) * (2 * ↑k + 2 * ↑l + 3) else 0) * gi (h * h')
  --> h1 : gi (G a a * (h * h')) - (2 * ↑0 + 2 * ↑l + 3) * gi (h * h') = (if l = l' ∧ 1 = 0 then ∏ k ∈ Finset.range 1, (2 * ↑k + 2) * (2 * ↑k + 2 * ↑l + 3) else 0) * gi (h * h')
  interval_cases s <;> by_cases e : l = l' <;> simp [e, mul_assoc] at h0 h1 ⊢
  --> hs : 0 < 2;  e : ¬l = l';  h0 : gi (h * h') = 0
  --> h1 : gi (G a a * (h * h')) - (2 * ↑l + 3) * gi (h * h') = 0  ⊢ gi (h * h') = 0
  · exact h0
  --> hs : 1 < 2;  e : l = l';  h0 : True;  h1 : gi (G a a * (h * h')) - (2 * ↑l' + 3) * gi (h * h') = 0
  --> ⊢ gi (G a a * (h * h')) = (2 * ↑l' + 3) * gi (h * h')
  · linarith
  --> hs : 1 < 2;  e : ¬l = l';  h0 : gi (h * h') = 0
  --> h1 : gi (G a a * (h * h')) - (2 * ↑l + 3) * gi (h * h') = 0  ⊢ gi (G a a * (h * h')) = 0
  · simpa [h0] using h1

def nf (n : ℕ) (v : ℝ) : ℝ := ∏ k ∈ .range n, ((k : ℝ) + 1) * (2 * (k : ℝ) + v)
def no (n : ℕ) : ℝ := ∏ k ∈ .range n, (2 * (k : ℝ) + 1)
def nT (p q r : ℕ) : ℝ := nf p 1 * nf q 1 * nf r 1 * nf (p + q + r) 3 / (no (p + q) * no (p + r) * no (q + r))

lemma gi_T_step (D : Three a b c) {q r} (h : gi (T a b c 0 q r * T a b c 0 q r) = nT 0 q r * gi (1 : R9)) (p) :
    gi (T a b c p q r * T a b c p q r) = nT p q r * gi (1 : R9) := by
  induction p with
  --> ⊢ gi (T a b c 0 q r * T a b c 0 q r) = nT 0 q r * gi 1
  | zero => exact h
  | succ p ih =>
    --> ih : gi (T a b c p q r * T a b c p q r) = nT p q r * gi 1
    --> ⊢ gi (T a b c (p + 1) q r * T a b c (p + 1) q r) = nT (p + 1) q r * gi 1
    have k {s t} (hs : s < 2) (ht : t < 2) v l m n l' m' : gi (G a a ^ s * G b b ^ t * (C v * Y a b c l m n) * Y a b c l' m' n)
        = if l = l' ∧ m = m' then v * (2 * l' + 3 : ℝ) ^ s * (2 * m' + 3 : ℝ) ^ t * gi (Y a b c l' m' n * Y a b c l' m' n) else 0 := by
      have H := Y_tri D l m n; have H' := Y_tri D l' m' n
      --> H : Tri a b c l m n (Y a b c l m n);  H' : Tri a b c l' m' n (Y a b c l' m' n)
      rw [show G a a ^ s * G b b ^ t * (C v * Y a b c l m n) * Y a b c l' m' n = C v * (G a a ^ s * (G b b ^ t * Y a b c l m n) * Y a b c l' m' n) by ring,
        gi_C, gi_pow (Hm_pow H.1 D.2.1 t) H'.1 hs, gi_pow H.2.1 H'.2.1 ht]
      --> ⊢ v * ((if l = l' then (2 * ↑l + 3) ^ s else 0) * ((if m = m' then (2 * ↑m + 3) ^ t else 0) * gi (Y a b c l m n * Y a b c l' m' n))) = …
      by_cases e : l = l' <;> by_cases f : m = m' <;> simp [e, f, mul_assoc]
    have e : gi (G a b * Y a b c (p + q) (p + r) (q + r) * Y a b c (p + q + 1) (p + r + 1) (q + r))
        = gi (G a b * Y a b c (p + q + 1) (p + r + 1) (q + r) * Y a b c (p + q) (p + r) (q + r)) := by rw [mul_right_comm]
    rw [G_Y D (by unfold Ok2 Ok; omega), G_Y D (by unfold Ok2 Ok; omega)] at e
    --> e : gi ((∑ s ∈ Finset.range 2, ∑ t ∈ Finset.range 2, G a a ^ s * G b b ^ t * (C (alpha (p + q) (p + r) (q + r) s t) * Y a b c (p + q + 1 - 2 * s) (p + r + 1 - 2 * t) (q + r))) * …) = gi ((∑ s ∈ Finset.range 2, ∑ t ∈ Finset.range 2, G a a ^ s * G b b ^ t * (C (alpha (p + q + 1) (p + r + 1) (q + r) s t) * Y a b c (p + q + 1 + 1 - 2 * s) (p + r + 1 + 1 - 2 * t) (q + r))) * Y a b c (p + q) (p + r) (q + r))
    simp (disch := omega) only [Finset.sum_range_succ, Finset.sum_range_zero, zero_add, add_mul, LinearMap.map_add, k, if_pos, if_neg] at e
    --> e : alpha (p + q) (p + r) (q + r) 0 0 * (2 * ↑(p + q + 1) + 3) ^ 0 * (2 * ↑(p + r + 1) + 3) ^ 0 * gi (… * Y a b c (p + q + 1) (p + r + 1) (q + r)) + 0 + 0 = alpha (p + q + 1) (p + r + 1) (q + r) 1 1 * (2 * ↑(p + q) + 3) ^ 1 * (2 * ↑(p + r) + 3) ^ 1 * gi (Y a b c (p + q) (p + r) (q + r) * Y a b c (p + q) (p + r) (q + r))
    rw [Y_eq (p + 1) q r (by omega), Y_eq p q r (by omega), ih] at e
    --> e : … * gi (T a b c (p + 1) q r * T a b c (p + 1) q r) + 0 + 0 = … * (nT p q r * gi 1)
    have f (l : ℕ) : 4 * ((l + 1 : ℕ) : ℝ) ^ 2 - 1 = (2 * l + 1) * (2 * l + 3) := by push_cast; /-> ⊢ 4 * (↑l + 1) ^ 2 - 1 = (2 * ↑l + 1) * (2 * ↑l + 3) -/ ring
    simp only [alpha, f] at e
    norm_num at e
    --> e : … = (↑p + ↑q + 1 + (↑p + ↑r + 1) - (↑q + ↑r)) * (↑p + ↑q + 1 + (↑p + ↑r + 1) - (↑q + ↑r) - 1) / 2 * ((↑p + ↑q + 1 + (↑p + ↑r + 1) + (↑q + ↑r) + 1) * (↑p + ↑q + 1 + (↑p + ↑r + 1) + (↑q + ↑r)) / 2) / ((2 * (↑p + ↑q) + 1) * (2 * (↑p + ↑q) + 3) * ((2 * (↑p + ↑r) + 1) * (2 * (↑p + ↑r) + 3))) * (2 * (↑p + ↑q) + 3) * (2 * (↑p + ↑r) + 3) * (nT p q r * gi 1)
    rw [e, nT, nT, show p + 1 + q + r = p + q + r + 1 by omega, add_right_comm p 1 q, add_right_comm p 1 r]
    have o n : 0 < no n := by unfold no; /-> ⊢ 0 < ∏ k ∈ Finset.range n, (2 * ↑k + 1) -/ positivity
    have f1 n v : nf (n + 1) v = nf n v * ((n + 1) * (2 * n + v)) := Finset.prod_range_succ ..
    have f2 n : no (n + 1) = no n * (2 * n + 1) := Finset.prod_range_succ ..
    have := o (p + q); have := o (p + r); have := o (q + r)
    --> this✝¹ : 0 < no (p + q);  this✝ : 0 < no (p + r);  this : 0 < no (q + r)  ⊢ (long)
    simp only [f1, f2]; push_cast; field_simp; /-> ⊢ (↑p + ↑q + 1 + (↑p + ↑r + 1) - (↑q + ↑r)) * (↑p + ↑q + 1 + (↑p + ↑r + 1) - (↑q + ↑r) - 1) * (↑p + ↑q + 1 + (↑p + ↑r + 1) + (↑q + ↑r)) * (↑p + ↑q + 1 + (↑p + ↑r + 1) + (↑q + ↑r) + 1) * nf p 1 * nf q 1 * nf r 1 * nf (p + q + r) 3 * gi 1 = 2 ^ 2 * nf p 1 * nf q 1 * nf r 1 * nf (p + q + r) 3 * gi 1 * (↑p + 1) * (↑p * 2 + 1) * (↑p + ↑q + ↑r + 1) * (2 * (↑p + ↑q + ↑r) + 3) -/ ring
lemma gi_T (D : Three a b c) (p q r) : gi (T a b c p q r * T a b c p q r) = nT p q r * gi (1 : R9) := by
  have l p q r : nT p q r = nT p r q := by unfold nT; rw [add_right_comm p q r, add_comm q r]; /-> ⊢ nf p 1 * nf q 1 * nf r 1 * nf (p + r + q) 3 / (no (p + q) * no (p + r) * no (r + q)) = nf p 1 * nf r 1 * nf q 1 * nf (p + r + q) 3 / (no (p + r) * no (p + q) * no (r + q)) -/ ring
  have k p q r : nT p q r = nT q p r := by unfold nT; rw [add_comm p q]; /-> ⊢ nf p 1 * nf q 1 * nf r 1 * nf (q + p + r) 3 / (no (q + p) * no (p + r) * no (q + r)) = nf q 1 * nf p 1 * nf r 1 * nf (q + p + r) 3 / (no (q + p) * no (q + r) * no (p + r)) -/ ring
  refine gi_T_step D ?_ p
  --> ⊢ gi (T a b c 0 q r * T a b c 0 q r) = nT 0 q r * gi 1
  rw [T_r, k]; refine gi_T_step D.r ?_ q
  --> ⊢ gi (T a c b 0 0 r * T a c b 0 0 r) = nT 0 0 r * gi 1
  rw [T_l, l, T_r, k]; refine gi_T_step D.r.l.r ?_ r
  --> ⊢ gi (T c b a 0 0 0 * T c b a 0 0 0) = nT 0 0 0 * gi 1
  have h0 a : (1 : R9) ∈ Hm a 0 := ⟨by simp [La_eq], by simp [Eu_eq]⟩
  have := eq_T D.r.l.r (h0 _) (h0 _) (h0 _) one_ne_zero 1 0 0 0 (by simp [mono])
  --> this : 1 = C (1 / 1) * T c b a 0 0 0
  simp at this
  --> this : 1 = T c b a 0 0 0
  simp [← this, nT, nf, no]

end Boot
end

/-! ## The symmetric sector of four particles, in terms of moments against an orthogonal basis. -/
noncomputable section
namespace Boot
open MvPolynomial Finset
variable {a b c : Fin 3}

def mix (a b c d g : ℕ) : ℝ := 8 * (∑ s ∈ range 2, ∑ t ∈ range 2, ∑ u ∈ range 2, ∑ v ∈ range 2,
  if s + u = d ∧ t + v = g then alpha (2 * a) (2 * b) (2 * c) s t * alpha (2 * a + 1 - 2 * s) (2 * b + 1 - 2 * t) (2 * c) u v else 0)
  + if d = 1 ∧ g = 1 then 4 else 0
def radial (j n d s : ℕ) : ℝ :=
  let m : ℝ := 2 * n
  let k : ℝ := 2 * n + 4 * j + 1
  if s = 0 then 1 else if s = 1 then if d = 0 then 2 * m else if d = 1 then m + k + 2 else 2 * k
  else if d = 0 then m * (m - 2) else if d = 1 then m * k else k * (k - 2)
def single (A w : ℝ) (j n s : ℕ) : ℝ :=
  (∑ u ∈ range 3, ∑ v ∈ range 3, if u + v = s then 4 * radial j n 1 u * radial j (n + 1 - u) 1 v else 0)
  - (∑ u ∈ range 3, if u + 1 = s then (w ^ 3 + 16 * A * w) * radial j n 1 u else 0)
  + if s = 2 then 4 * w ^ 2 * (w * (2 * n + 2 * j + 3 / 2) + 2 * A ^ 2) else 0

lemma Ok.two {i j k} (h : Ok i j k) : Ok2 (2 * i) (2 * j) (2 * k) := by unfold Ok2 Ok at *; /-> h : i ≤ j + k ∧ j ≤ i + k ∧ k ≤ i + j  ⊢ (2 * i ≤ 2 * j + 2 * k ∧ 2 * j ≤ 2 * i + 2 * k ∧ 2 * k ≤ 2 * i + 2 * j) ∧ (2 * i + 2 * j + 2 * k) % 2 = 0 -/ omega
lemma mix_zero {i j k d g} (h : Ok i j k) (e : ¬(d ≤ i + 1 ∧ g ≤ j + 1)) : mix i j k d g = 0 := by
  rw [mix, if_neg (by omega), add_zero, sum_eq_zero, mul_zero]
  --> ⊢ ∀ x ∈ range 2, (∑ t ∈ range 2, ∑ u ∈ range 2, ∑ v ∈ range 2, if x + u = d ∧ t + v = g then alpha (2 * i) (2 * j) (2 * k) x t * alpha (2 * i + 1 - 2 * x) (2 * j + 1 - 2 * t) (2 * k) u v else 0) = 0
  refine fun s hs => sum_eq_zero fun t ht => sum_eq_zero fun u hu => sum_eq_zero fun v hv => ?_
  --> s : ℕ;  hs : s ∈ range 2;  t : ℕ;  ht : t ∈ range 2;  u : ℕ;  hu : u ∈ range 2;  v : ℕ
  --> hv : v ∈ range 2
  --> ⊢ (if s + u = d ∧ t + v = g then alpha (2 * i) (2 * j) (2 * k) s t * alpha (2 * i + 1 - 2 * s) (2 * j + 1 - 2 * t) (2 * k) u v else 0) = 0
  rw [mem_range] at hs ht hu hv
  --> hs : s < 2;  ht : t < 2;  hu : u < 2;  hv : v < 2
  rcases alpha_ok h.two hs ht with z | ⟨-, z⟩
  --> z : alpha (2 * i) (2 * j) (2 * k) s t = 0
  · simp [z]
  --> z : s ≤ 2 * i ∧ t ≤ 2 * j
  · exact if_neg (by omega)

lemma GG_Y (D : Three a b c) {i j k} (h : Ok i j k) :
    (8 * G a b ^ 2 + 4 * (G a a * G b b)) * Y a b c (2 * i) (2 * j) (2 * k) = ∑ g ∈ range 3, ∑ d ∈ range 3,
      C (mix i j k d g) * (G a a ^ d * G b b ^ g * Y a b c (2 * (i + 1 - d)) (2 * (j + 1 - g)) (2 * k)) := by
  have e : G a b * (G a b * Y a b c (2 * i) (2 * j) (2 * k)) = ∑ s ∈ range 2, ∑ t ∈ range 2, ∑ u ∈ range 2, ∑ v ∈ range 2,
      C (alpha (2 * i) (2 * j) (2 * k) s t) * C (alpha (2 * i + 1 - 2 * s) (2 * j + 1 - 2 * t) (2 * k) u v) *
      (G a a ^ (s + u) * G b b ^ (t + v) * Y a b c (2 * (i + 1 - (s + u))) (2 * (j + 1 - (t + v))) (2 * k)) := by
    rw [G_Y D h.two, mul_sum]; refine sum_congr rfl fun s hs => ?_
    --> s : ℕ;  hs : s ∈ range 2
    --> ⊢ G a b * ∑ t ∈ range 2, G a a ^ s * G b b ^ t * (… * Y a b c (2 * i + 1 - 2 * s) (2 * j + 1 - 2 * t) (2 * k)) = ∑ t ∈ range 2, ∑ u ∈ range 2, ∑ v ∈ range 2, C (alpha (2 * i) (2 * j) (2 * k) s t) * … * …
    rw [mul_sum]; refine sum_congr rfl fun t ht => ?_
    --> t : ℕ;  ht : t ∈ range 2  ⊢ G a b * (G a a ^ s * G b b ^ t * …) = …
    rw [mem_range] at hs ht
    --> hs : s < 2;  ht : t < 2
    rcases alpha_ok h.two hs ht with z | ⟨o, z⟩
    --> z : alpha (2 * i) (2 * j) (2 * k) s t = 0
    · simp [z]
    --> o : Ok2 (2 * i + 1 - 2 * s) (2 * j + 1 - 2 * t) (2 * k);  z : s ≤ 2 * i ∧ t ≤ 2 * j
    rw [mul_left_comm, mul_left_comm (G a b), G_Y D o]
    --> ⊢ G a a ^ s * G b b ^ t * (… * ∑ s_1 ∈ range 2, ∑ t_1 ∈ range 2, G a a ^ s_1 * G b b ^ t_1 * (C (alpha (2 * i + 1 - 2 * s) (2 * j + 1 - 2 * t) (2 * k) s_1 t_1) * Y a b c (2 * i + 1 - 2 * s + 1 - 2 * s_1) (2 * j + 1 - 2 * t + 1 - 2 * t_1) (2 * k))) = …
    simp only [mul_sum]
    --> ⊢ ∑ x ∈ range 2, ∑ i_1 ∈ range 2, G a a ^ s * G b b ^ t * (… * (G a a ^ x * G b b ^ i_1 * (C (alpha (2 * i + 1 - 2 * s) (2 * j + 1 - 2 * t) (2 * k) x i_1) * Y a b c (2 * i + 1 - 2 * s + 1 - 2 * x) (2 * j + 1 - 2 * t + 1 - 2 * i_1) (2 * k)))) = …
    refine sum_congr rfl fun u _ => sum_congr rfl fun v _ => ?_
    --> u : ℕ;  x✝¹ : u ∈ range 2;  v : ℕ;  x✝ : v ∈ range 2
    --> ⊢ G a a ^ s * G b b ^ t * (… * (G a a ^ u * G b b ^ v * (… * Y a b c (2 * i + 1 - 2 * s + 1 - 2 * u) (2 * j + 1 - 2 * t + 1 - 2 * v) (2 * k)))) = C (alpha (2 * i) (2 * j) (2 * k) s t) * C (alpha (2 * i + 1 - 2 * s) (2 * j + 1 - 2 * t) (2 * k) u v) * …
    rw [show 2 * i + 1 - 2 * s + 1 - 2 * u = 2 * (i + 1 - (s + u)) by omega, show 2 * j + 1 - 2 * t + 1 - 2 * v = 2 * (j + 1 - (t + v)) by omega]
    --> ⊢ G a a ^ s * G b b ^ t * (… * (G a a ^ u * G b b ^ v * (… * …))) = C (alpha (2 * i) (2 * j) (2 * k) s t) * C (alpha (2 * i + 1 - 2 * s) (2 * j + 1 - 2 * t) (2 * k) u v) * (G a a ^ (s + u) * G b b ^ (t + v) * Y a b c (2 * (i + 1 - (s + u))) (2 * (j + 1 - (t + v))) (2 * k))
    ring
  simp only [mix, sum_range_succ, sum_range_zero, Nat.reduceAdd, Nat.reduceEqDiff, and_true, and_false, if_true, if_false, zero_add, add_zero,
    Nat.add_sub_cancel, map_add, map_mul, map_ofNat, map_zero, zero_ne_one, one_ne_zero] at e ⊢
  linear_combination 8 * e

lemma pow_Lg (a) {j d} (n) (h : d < 3) (e : d ≤ j + 1) :
    G a a ^ d * Lg a (2 * j) n = ∑ s ∈ range 3, C (radial j n d s) * Lg a (2 * (j + 1 - d)) (n + d - s) := by
  interval_cases d <;>
    simp only [radial, sum_range_succ, sum_range_zero, Nat.reduceEqDiff, if_true, if_false, zero_add, one_ne_zero, map_add, map_sub, map_mul, map_ofNat, map_natCast,
      map_one, Nat.sub_zero, Nat.add_sub_cancel, add_zero]
  --> h : 0 < 3;  e : 0 ≤ j + 1
  --> ⊢ G a a ^ 0 * Lg a (2 * j) n = 1 * Lg a (2 * (j + 1)) n + 2 * (2 * ↑n) * Lg a (2 * (j + 1)) (n - 1) + 2 * ↑n * (2 * ↑n - 2) * Lg a (2 * (j + 1)) (n - 2)
  · have h1 := Lg_up a (2 * j) n; have h2 := Lg_up a (2 * j + 1) n; have h3 := Lg_up a (2 * j + 1) (n - 1)
    --> h1 : Lg a (2 * j) n = Lg a (2 * j + 1) n + 2 * ↑n * Lg a (2 * j + 1) (n - 1)
    --> h2 : Lg a (2 * j + 1) n = Lg a (2 * j + 1 + 1) n + 2 * ↑n * Lg a (2 * j + 1 + 1) (n - 1)
    --> h3 : Lg a (2 * j + 1) (n - 1) = Lg a (2 * j + 1 + 1) (n - 1) + 2 * ↑(n - 1) * Lg a (2 * j + 1 + 1) (n - 1 - 1)
    have h4 : (n : R9) * (n - 1 : ℕ) = n * (n - 1) := by cases n <;> simp
    rw [show 2 * (j + 1) = 2 * j + 1 + 1 by ring, show n - 2 = n - 1 - 1 by omega]
    --> ⊢ G a a ^ 0 * Lg a (2 * j) n = 1 * Lg a (2 * j + 1 + 1) n + 2 * (2 * ↑n) * Lg a (2 * j + 1 + 1) (n - 1) + 2 * ↑n * (2 * ↑n - 2) * Lg a (2 * j + 1 + 1) (n - 1 - 1)
    linear_combination h1 + h2 + 2 * n * h3 + 4 * Lg a (2 * j + 1 + 1) (n - 1 - 1) * h4
  --> h : 1 < 3;  e : 1 ≤ j + 1
  --> ⊢ G a a ^ 1 * Lg a (2 * j) n = 1 * Lg a (2 * j) (n + 1) + (2 * ↑n + (2 * ↑n + 4 * ↑j + 1) + 2) * Lg a (2 * j) n + 2 * ↑n * (2 * ↑n + 4 * ↑j + 1) * Lg a (2 * j) (n + 1 - 2)
  · rw [pow_one, Lg_mid, show n + 1 - 2 = n - 1 by omega]; push_cast; /-> ⊢ Lg a (2 * j) (n + 1) + (4 * ↑n + 2 * (2 * ↑j) + 3) * Lg a (2 * j) n + 2 * ↑n * (2 * ↑n + 2 * (2 * ↑j) + 1) * Lg a (2 * j) (n - 1) = … + 2 * ↑n * (2 * ↑n + 4 * ↑j + 1) * Lg a (2 * j) (n - 1) -/ ring
  --> h : 2 < 3;  e : 2 ≤ j + 1
  --> ⊢ G a a ^ 2 * Lg a (2 * j) n = 1 * Lg a (2 * (j + 1 - 2)) (n + 2) + 2 * (2 * ↑n + 4 * ↑j + 1) * Lg a (2 * (j + 1 - 2)) (n + 2 - 1) + (2 * ↑n + 4 * ↑j + 1) * (2 * ↑n + 4 * ↑j + 1 - 2) * Lg a (2 * (j + 1 - 2)) n
  · obtain ⟨j, rfl⟩ : ∃ i, j = i + 1 := ⟨j - 1, by omega⟩
    --> ⊢ G a a ^ 2 * Lg a (2 * (j + 1)) n = 1 * Lg a (2 * (j + 1 + 1 - 2)) (n + 2) + 2 * (2 * ↑n + 4 * ↑(j + 1) + 1) * Lg a (2 * (j + 1 + 1 - 2)) (n + 2 - 1) + (2 * ↑n + 4 * ↑(j + 1) + 1) * (2 * ↑n + 4 * ↑(j + 1) + 1 - 2) * Lg a (2 * (j + 1 + 1 - 2)) n
    rw [show 2 * (j + 1) = 2 * j + 1 + 1 by ring, show j + 1 + 1 - 2 = j by omega, show n + 2 - 1 = n + 1 by omega]
    --> ⊢ G a a ^ 2 * Lg a (2 * j + 1 + 1) n = 1 * Lg a (2 * j) (n + 2) + 2 * (2 * ↑n + 4 * ↑(j + 1) + 1) * Lg a (2 * j) (n + 1) + … * Lg a (2 * j) n
    have h1 := Lg_down a (2 * j + 1) n; have h2 := Lg_down a (2 * j) (n + 1); have h3 := Lg_down a (2 * j) n
    --> h1 : G a a * Lg a (2 * j + 1 + 1) n = Lg a (2 * j + 1) (n + 1) + (2 * ↑n + 2 * ↑(2 * j + 1) + 3) * Lg a (2 * j + 1) n
    --> h2 : G a a * Lg a (2 * j + 1) (n + 1) = Lg a (2 * j) (n + 1 + 1) + (2 * ↑(n + 1) + 2 * ↑(2 * j) + 3) * Lg a (2 * j) (n + 1)
    --> h3 : G a a * Lg a (2 * j + 1) n = Lg a (2 * j) (n + 1) + (2 * ↑n + 2 * ↑(2 * j) + 3) * Lg a (2 * j) n
    push_cast at *
    --> h e : True
    --> h1 : G a a * Lg a (2 * j + 1 + 1) n = Lg a (2 * j + 1) (n + 1) + (2 * ↑n + 2 * (2 * ↑j + 1) + 3) * Lg a (2 * j + 1) n
    --> h2 : G a a * Lg a (2 * j + 1) (n + 1) = Lg a (2 * j) (n + 1 + 1) + (2 * (↑n + 1) + 2 * (2 * ↑j) + 3) * Lg a (2 * j) (n + 1)
    --> h3 : G a a * Lg a (2 * j + 1) n = Lg a (2 * j) (n + 1) + (2 * ↑n + 2 * (2 * ↑j) + 3) * Lg a (2 * j) n
    --> ⊢ G a a ^ 2 * Lg a (2 * j + 1 + 1) n = 1 * Lg a (2 * j) (n + 2) + 2 * (2 * ↑n + 4 * (↑j + 1) + 1) * Lg a (2 * j) (n + 1) + (2 * ↑n + 4 * (↑j + 1) + 1) * (2 * ↑n + 4 * (↑j + 1) + 1 - 2) * Lg a (2 * j) n
    linear_combination G a a * h1 + h2 + (2 * n + 4 * j + 5) * h3

abbrev F6 (α : Type) := ℕ → ℕ → ℕ → ℕ → ℕ → ℕ → α
def Ef (a b c : Fin 3) : F6 R9 := fun i j k x y z =>
  Lg a (2 * i) x * (Lg b (2 * j) y * (Lg c (2 * k) z * Y a b c (2 * i) (2 * j) (2 * k)))
lemma Ef_l (a b c i j k x y z) : Ef a b c i j k x y z = Ef b a c j i k y x z := by rw [Ef, Ef, Y_l]; /-> ⊢ Lg a (2 * i) x * (Lg b (2 * j) y * (Lg c (2 * k) z * Y b a c (2 * j) (2 * i) (2 * k))) = Lg b (2 * j) y * (Lg a (2 * i) x * (Lg c (2 * k) z * Y b a c (2 * j) (2 * i) (2 * k))) -/ ring
lemma Ef_r (a b c i j k x y z) : Ef a b c i j k x y z = Ef a c b i k j x z y := by rw [Ef, Ef, Y_r]; /-> ⊢ Lg a (2 * i) x * (Lg b (2 * j) y * (Lg c (2 * k) z * Y a c b (2 * i) (2 * k) (2 * j))) = Lg a (2 * i) x * (Lg c (2 * k) z * (Lg b (2 * j) y * Y a c b (2 * i) (2 * k) (2 * j))) -/ ring

section
variable {M : Type} [AddCommGroup M] [Module ℝ M]
def pairOp (f : ℕ → ℕ → ℕ → ℕ → M) (i j k x y : ℕ) : M := ∑ g ∈ range 3, ∑ t ∈ range 3, radial j y g t •
  ∑ d ∈ range 3, mix i j k d g • ∑ s ∈ range 3, radial i x d s • f (i + 1 - d) (j + 1 - g) (x + d - s) (y + g - t)
/-- `4 w²` times the Hamiltonian, on the basis or on moments. -/
def Hop (A w : ℝ) (f : F6 M) : F6 M := fun i j k x y z =>
  pairOp (fun i j x y => f i j k x y z) i j k x y + pairOp (fun i k x z => f i j k x y z) i k j x z + pairOp (fun j k y z => f i j k x y z) j k i y z
  + ∑ s ∈ range 5, single A w i x s • f i j k (x + 2 - s) y z + ∑ s ∈ range 5, single A w j y s • f i j k x (y + 2 - s) z
  + ∑ s ∈ range 5, single A w k z s • f i j k x y (z + 2 - s)
end

lemma pair_Ef (D : Three a b c) {i j k} (h : Ok i j k) (x y z) : (8 * G a b ^ 2 + 4 * (G a a * G b b)) * Ef a b c i j k x y z
    = pairOp (fun i j x y => Ef a b c i j k x y z) i j k x y := by
  trans Lg a (2 * i) x * Lg b (2 * j) y * Lg c (2 * k) z * ((8 * G a b ^ 2 + 4 * (G a a * G b b)) * Y a b c (2 * i) (2 * j) (2 * k))
  --> ⊢ … = Lg a (2 * i) x * Lg b (2 * j) y * Lg c (2 * k) z * ((8 * G a b ^ 2 + 4 * (G a a * G b b)) * Y a b c (2 * i) (2 * j) (2 * k))
  · rw [Ef]; /-> ⊢ … * (Lg a (2 * i) x * (Lg b (2 * j) y * (Lg c (2 * k) z * Y a b c (2 * i) (2 * j) (2 * k)))) = … -/ ring
  --> ⊢ Lg a (2 * i) x * Lg b (2 * j) y * Lg c (2 * k) z * (… * Y a b c (2 * i) (2 * j) (2 * k)) = …
  rw [GG_Y D h, pairOp, mul_sum]; refine sum_congr rfl fun g hg => ?_
  --> g : ℕ;  hg : g ∈ range 3
  --> ⊢ … * ∑ d ∈ range 3, C (mix i j k d g) * (G a a ^ d * G b b ^ g * Y a b c (2 * (i + 1 - d)) (2 * (j + 1 - g)) (2 * k)) = ∑ t ∈ range 3, radial j y g t • ∑ d ∈ range 3, mix i j k d g • ∑ s ∈ range 3, radial i x d s • Ef a b c (i + 1 - d) (j + 1 - g) k (x + d - s) (y + g - t) z
  simp only [smul_eq_C_mul, mul_sum]
  --> ⊢ ∑ i_1 ∈ range 3, … * (C (mix i j k i_1 g) * (G a a ^ i_1 * G b b ^ g * Y a b c (2 * (i + 1 - i_1)) (2 * (j + 1 - g)) (2 * k))) = ∑ x_1 ∈ range 3, ∑ x_2 ∈ range 3, ∑ i_1 ∈ range 3, C (radial j y g x_1) * (C (mix i j k x_2 g) * (C (radial i x x_2 i_1) * Ef a b c (i + 1 - x_2) (j + 1 - g) k (x + x_2 - i_1) (y + g - x_1) z))
  rw [sum_comm]; refine sum_congr rfl fun d hd => ?_
  --> d : ℕ;  hd : d ∈ range 3
  --> ⊢ … * (C (mix i j k d g) * (G a a ^ d * G b b ^ g * Y a b c (2 * (i + 1 - d)) (2 * (j + 1 - g)) (2 * k))) = ∑ x_1 ∈ range 3, ∑ i_1 ∈ range 3, C (radial j y g x_1) * (C (mix i j k d g) * (C (radial i x d i_1) * Ef a b c (i + 1 - d) (j + 1 - g) k (x + d - i_1) (y + g - x_1) z))
  by_cases e : d ≤ i + 1 ∧ g ≤ j + 1
  swap; /-> e : ¬(d ≤ i + 1 ∧ g ≤ j + 1) -/ · simp [mix_zero h e]
  --> e : d ≤ i + 1 ∧ g ≤ j + 1
  have := congrArg₂ (· * ·) (pow_Lg a x (mem_range.1 hd) e.1) (pow_Lg b y (mem_range.1 hg) e.2)
  --> this : G a a ^ d * Lg a (2 * i) x * (G b b ^ g * Lg b (2 * j) y) = (∑ s ∈ range 3, C (radial i x d s) * Lg a (2 * (i + 1 - d)) (x + d - s)) * ∑ s ∈ range 3, C (radial j y g s) * Lg b (2 * (j + 1 - g)) (y + g - s)
  simp only [sum_range_succ, sum_range_zero, Ef] at this ⊢
  --> this : … = (0 + C (radial i x d 0) * Lg a (2 * (i + 1 - d)) (x + d - 0) + C (radial i x d 1) * Lg a (2 * (i + 1 - d)) (x + d - 1) + C (radial i x d 2) * Lg a (2 * (i + 1 - d)) (x + d - 2)) * (0 + C (radial j y g 0) * Lg b (2 * (j + 1 - g)) (y + g - 0) + C (radial j y g 1) * Lg b (2 * (j + 1 - g)) (y + g - 1) + C (radial j y g 2) * Lg b (2 * (j + 1 - g)) (y + g - 2))
  --> ⊢ (long)
  linear_combination C (mix i j k d g) * Lg c (2 * k) z * Y a b c (2 * (i + 1 - d)) (2 * (j + 1 - g)) (2 * k) * this

lemma G_Ef (a b c i j k x y z) : G a a * Ef a b c i j k x y z = ∑ s ∈ range 3, radial i x 1 s • Ef a b c i j k (x + 1 - s) y z := by
  have := pow_Lg a (j := i) (d := 1) x (by omega) (by omega)
  --> this : G a a ^ 1 * Lg a (2 * i) x = ∑ s ∈ range 3, C (radial i x 1 s) * Lg a (2 * (i + 1 - 1)) (x + 1 - s)
  rw [pow_one, Nat.add_sub_cancel] at this
  --> this : G a a * Lg a (2 * i) x = ∑ s ∈ range 3, C (radial i x 1 s) * Lg a (2 * i) (x + 1 - s)
  rw [Ef, ← mul_assoc, this]; /-> ⊢ (∑ s ∈ range 3, C (radial i x 1 s) * Lg a (2 * i) (x + 1 - s)) * (Lg b (2 * j) y * (Lg c (2 * k) z * Y a b c (2 * i) (2 * j) (2 * k))) = … -/ simp only [sum_mul, smul_eq_C_mul, mul_assoc, Ef]
lemma Na_Ef (D : Three a b c) (i j k x y z) : Na a (Ef a b c i j k x y z) = (2 * x + 2 * i : ℝ) • Ef a b c i j k x y z := by
  rw [Ef, Na_Lg (Hm_Lg (Hm_Lg (Y_tri D _ _ _).1 D.2.2.2.1 _ _) D.2.1 _ _)]; push_cast; /-> ⊢ (2 * ↑x + 2 * ↑i) • (Lg a (2 * i) x * (Lg b (2 * j) y * (Lg c (2 * k) z * Y a b c (2 * i) (2 * j) (2 * k)))) = (2 * ↑x + 2 * ↑i) • (Lg a (2 * i) x * (Lg b (2 * j) y * (Lg c (2 * k) z * Y a b c (2 * i) (2 * j) (2 * k)))) -/ rfl
lemma one_Ef (D : Three a b c) (A w i j k x y z) : ∑ s ∈ range 5, single A w i x s • Ef a b c i j k (x + 2 - s) y z
    = (4 : ℝ) • (G a a * (G a a * Ef a b c i j k x y z)) - (w ^ 3 + 16 * A * w) • (G a a * Ef a b c i j k x y z)
      + (4 * w ^ 3) • Na a (Ef a b c i j k x y z) + (6 * w ^ 3 + 8 * w ^ 2 * A ^ 2) • Ef a b c i j k x y z := by
  simp only [Na_Ef D, G_Ef, sum_range_succ, sum_range_zero, zero_add, mul_add, mul_smul_comm, single, Nat.reduceAdd, Nat.reduceEqDiff, if_true, if_false,
    zero_ne_one, one_ne_zero]
  rcases x with _ | x
  · simp only [show radial i 0 1 2 = 0 by simp [radial], Nat.reduceAdd, Nat.reduceSub]; module
  · simp only [Nat.sub_zero, Nat.add_assoc, Nat.reduceAdd, Nat.reduceSubDiff]; module

abbrev E0 := Ef 0 1 2
lemma D0 : Three 0 1 2 := by unfold Three; /-> ⊢ 0 ≠ 1 ∧ 1 ≠ 0 ∧ 0 ≠ 2 ∧ 2 ≠ 0 ∧ 1 ≠ 2 ∧ 2 ≠ 1 -/ decide
def quartic : R9 := 4 * (G 0 0 ^ 2 + G 1 1 ^ 2 + G 2 2 ^ 2 + G 0 0 * G 1 1 + G 0 0 * G 2 2 + G 1 1 * G 2 2) + 8 * (G 0 1 ^ 2 + G 0 2 ^ 2 + G 1 2 ^ 2)
/-- The potential for squared bond length `A`, in Jacobi coordinates with the unit of length `(2 w)^(-1/2)`. -/
def V9 (A w : ℝ) : R9 := (4 * w ^ 2)⁻¹ • quartic - (4 * A / w) • rho + (6 * A ^ 2) • 1
lemma rho_eq : rho = G 0 0 + G 1 1 + G 2 2 := by rw [rho, Fintype.sum_prod_type, Fin.sum_univ_three]; /-> ⊢ ∑ y, X (0, y) * X (0, y) + ∑ y, X (1, y) * X (1, y) + ∑ y, X (2, y) * X (2, y) = G 0 0 + G 1 1 + G 2 2 -/ rfl
lemma Nm_eq (p) : Nm p = Na 0 p + Na 1 p + Na 2 p := by rw [Nm, Fintype.sum_prod_type, Fin.sum_univ_three]; /-> ⊢ (∑ y, Ni (0, y) + ∑ y, Ni (1, y) + ∑ y, Ni (2, y)) p = (Na 0) p + (Na 1) p + (Na 2) p -/ rfl

lemma Hp_E0 (A) {w : ℝ} (hw : w ≠ 0) {i j k} (h : Ok i j k) (x y z) :
    (4 * w ^ 2) • Hp w (V9 A w) (E0 i j k x y z) = Hop A w E0 i j k x y z := by
  have p1 := pair_Ef D0 h x y z
  --> p1 : (8 * G 0 1 ^ 2 + 4 * (G 0 0 * G 1 1)) * Ef 0 1 2 i j k x y z = pairOp (fun i j x y => Ef 0 1 2 i j k x y z) i j k x y
  have p2 := pair_Ef D0.r (i := i) (j := k) (k := j) (by unfold Ok at *; omega) x z y
  --> p2 : (8 * G 0 2 ^ 2 + 4 * (G 0 0 * G 2 2)) * Ef 0 2 1 i k j x z y = pairOp (fun i j_1 x y_1 => Ef 0 2 1 i j_1 j x y_1 y) i k j x z
  have p3 := pair_Ef D0.l.r (i := j) (j := k) (k := i) (by unfold Ok at *; omega) y z x
  --> p3 : (8 * G 1 2 ^ 2 + 4 * (G 1 1 * G 2 2)) * Ef 1 2 0 j k i y z x = pairOp (fun i_1 j x_1 y => Ef 1 2 0 i_1 j i x_1 y x) j k i y z
  have o1 := one_Ef D0 A w i j k x y z
  --> o1 : ∑ s ∈ range 5, single A w i x s • Ef 0 1 2 i j k (x + 2 - s) y z = 4 • (G 0 0 * (G 0 0 * Ef 0 1 2 i j k x y z)) - (w ^ 3 + 16 * A * w) • (G 0 0 * Ef 0 1 2 i j k x y z) + (4 * w ^ 3) • (Na 0) (Ef 0 1 2 i j k x y z) + (6 * w ^ 3 + 8 * w ^ 2 * A ^ 2) • Ef 0 1 2 i j k x y z
  have o2 := one_Ef D0.l A w j i k y x z
  --> o2 : ∑ s ∈ range 5, single A w j y s • Ef 1 0 2 j i k (y + 2 - s) x z = 4 • (G 1 1 * (G 1 1 * Ef 1 0 2 j i k y x z)) - (w ^ 3 + 16 * A * w) • (G 1 1 * Ef 1 0 2 j i k y x z) + (4 * w ^ 3) • (Na 1) (Ef 1 0 2 j i k y x z) + (6 * w ^ 3 + 8 * w ^ 2 * A ^ 2) • Ef 1 0 2 j i k y x z
  have o3 := one_Ef D0.r.l A w k i j z x y
  --> o3 : ∑ s ∈ range 5, single A w k z s • Ef 2 0 1 k i j (z + 2 - s) x y = 4 • (G 2 2 * (G 2 2 * Ef 2 0 1 k i j z x y)) - (w ^ 3 + 16 * A * w) • (G 2 2 * Ef 2 0 1 k i j z x y) + (4 * w ^ 3) • (Na 2) (Ef 2 0 1 k i j z x y) + (6 * w ^ 3 + 8 * w ^ 2 * A ^ 2) • Ef 2 0 1 k i j z x y
  simp only [Ef_r 1 2 0, Ef_l 2 0 1, Ef_r 0 2 1, Ef_l 1 0 2] at p2 p3 o2 o3
  --> p2 : … * Ef 0 1 2 i j k x y z = pairOp (fun i j_1 x y_1 => Ef 0 1 2 i j j_1 x y y_1) i k j x z
  --> p3 : … * Ef 0 1 2 i j k x y z = pairOp (fun i_1 j x_1 y => Ef 0 1 2 i i_1 j x x_1 y) j k i y z
  --> o2 : ∑ x_1 ∈ range 5, single A w j y x_1 • Ef 0 1 2 i j k x (y + 2 - x_1) z = 4 • (G 1 1 * (G 1 1 * Ef 0 1 2 i j k x y z)) - (w ^ 3 + 16 * A * w) • (G 1 1 * Ef 0 1 2 i j k x y z) + (4 * w ^ 3) • (Na 1) (Ef 0 1 2 i j k x y z) + (6 * w ^ 3 + 8 * w ^ 2 * A ^ 2) • Ef 0 1 2 i j k x y z
  --> o3 : ∑ x_1 ∈ range 5, single A w k z x_1 • Ef 0 1 2 i j k x y (z + 2 - x_1) = 4 • (G 2 2 * (G 2 2 * Ef 0 1 2 i j k x y z)) - (w ^ 3 + 16 * A * w) • (G 2 2 * Ef 0 1 2 i j k x y z) + (4 * w ^ 3) • (Na 2) (Ef 0 1 2 i j k x y z) + (6 * w ^ 3 + 8 * w ^ 2 * A ^ 2) • Ef 0 1 2 i j k x y z
  rw [Hop, E0, ← p1, ← p2, ← p3, o1, o2, o3, Hp_eq, Up_eq, V9, Nm_eq, rho_eq, quartic]
  refine MvPolynomial.funext fun v => ?_
  --> v : Fin 3 × Fin 3 → ℝ  ⊢ (long)
  simp [-mul_eq_mul_left_iff]; field_simp; ring

abbrev Ix := ℕ × ℕ × ℕ × ℕ × ℕ × ℕ
abbrev un {α} (f : F6 α) (i : Ix) : α := f i.1 i.2.1 i.2.2.1 i.2.2.2.1 i.2.2.2.2.1 i.2.2.2.2.2
abbrev Good : F6 Prop := fun i j k _ _ _ => Ok i j k
def cube (N : ℕ) : Finset Ix := range N ×ˢ range N ×ˢ range N ×ˢ range N ×ˢ range N ×ˢ range N
lemma mem_cube {N i j k x y z} : (i, j, k, x, y, z) ∈ cube N ↔ i < N ∧ j < N ∧ k < N ∧ x < N ∧ y < N ∧ z < N := by simp [cube]
lemma sum_cube (N) (f : Ix → ℝ) : ∑ i ∈ cube N, f i
    = ∑ i ∈ range N, ∑ j ∈ range N, ∑ k ∈ range N, ∑ x ∈ range N, ∑ y ∈ range N, ∑ z ∈ range N, f (i, j, k, x, y, z) := by
  simp only [cube, sum_product]
def inv1 (j n : ℕ) : ℝ := 1 / nr (2 * j) n
def inv3 (i j k : ℕ) : ℝ := 1 / nT (i + j - k) (i + k - j) (j + k - i)
def iw : F6 ℝ := fun i j k x y z => inv3 i j k * inv1 i x * inv1 j y * inv1 k z
lemma iw_pos (i) : 0 < un iw i := by unfold un iw inv3 inv1 nT nf no nr; positivity

/-- The inner product for which 1 has norm 1. -/
def ip : R9 →ₗ[ℝ] R9 →ₗ[ℝ] ℝ := (gi (1 : R9))⁻¹ • (LinearMap.mul ℝ R9).compr₂ gi
lemma ip_eq (p q) : ip p q = (gi (1 : R9))⁻¹ * gi (p * q) := rfl
lemma ip_comm (p q) : ip p q = ip q p := by rw [ip_eq, ip_eq, mul_comm p]
lemma gi_ip (p q : R9) : gi (p * q) = gi (1 : R9) * ip p q := by rw [ip_eq, mul_inv_cancel_left₀ gi_one.ne']
lemma E0_bad {i} (h : ¬un Good i) : un E0 i = 0 := by
  rw [un, E0, Ef, Y, if_neg (by unfold un Good Ok at h; unfold Ok2 Ok; omega)]; /-> ⊢ Lg 0 (2 * i.1) i.2.2.2.1 * (Lg 1 (2 * i.2.1) i.2.2.2.2.1 * (Lg 2 (2 * i.2.2.1) i.2.2.2.2.2 * 0)) = 0 -/ simp
lemma ip_E0 {u} (h : un Good u) (v) : ip (un E0 u) (un E0 v) = if u = v then (un iw u)⁻¹ else 0 := by
  obtain ⟨i, j, k, x, y, z⟩ := u; obtain ⟨i', j', k', x', y', z'⟩ := v
  --> i j k x y z : ℕ;  h : un Good (i, j, k, x, y, z);  i' j' k' x' y' z' : ℕ
  --> ⊢ (ip (un E0 (i, j, k, x, y, z))) (un E0 (i', j', k', x', y', z')) = if (i, j, k, x, y, z) = (i', j', k', x', y', z') then (un iw (i, j, k, x, y, z))⁻¹ else 0
  have H := Y_tri D0 (2 * i) (2 * j) (2 * k); have K := Y_tri D0 (2 * i') (2 * j') (2 * k')
  --> H : Tri 0 1 2 (2 * i) (2 * j) (2 * k) (Y 0 1 2 (2 * i) (2 * j) (2 * k))
  --> K : Tri 0 1 2 (2 * i') (2 * j') (2 * k') (Y 0 1 2 (2 * i') (2 * j') (2 * k'))
  simp only [ip_eq, un, E0, Ef, Prod.mk.injEq]
  --> ⊢ (gi 1)⁻¹ * gi (Lg 0 (2 * i) x * (Lg 1 (2 * j) y * (Lg 2 (2 * k) z * Y 0 1 2 (2 * i) (2 * j) (2 * k))) * (Lg 0 (2 * i') x' * (Lg 1 (2 * j') y' * (Lg 2 (2 * k') z' * Y 0 1 2 (2 * i') (2 * j') (2 * k'))))) = if i = i' ∧ j = j' ∧ k = k' ∧ x = x' ∧ y = y' ∧ z = z' then (iw i j k x y z)⁻¹ else 0
  rw [gi_Lg (Hm_Lg (Hm_Lg H.1 (by decide) _ _) (by decide) _ _) (Hm_Lg (Hm_Lg K.1 (by decide) _ _) (by decide) _ _),
    gi_Lg (Hm_Lg H.2.1 (by decide) _ _) (Hm_Lg K.2.1 (by decide) _ _), gi_Lg H.2.2 K.2.2]
  --> ⊢ (gi 1)⁻¹ * ((if 2 * i = 2 * i' ∧ x = x' then nr (2 * i) x else 0) * ((if 2 * j = 2 * j' ∧ y = y' then nr (2 * j) y else 0) * ((if 2 * k = 2 * k' ∧ z = z' then nr (2 * k) z else 0) * gi (Y 0 1 2 (2 * i) (2 * j) (2 * k) * Y 0 1 2 (2 * i') (2 * j') (2 * k'))))) = …
  by_cases e : i = i' ∧ j = j' ∧ k = k' ∧ x = x' ∧ y = y' ∧ z = z'
  --> e : i = i' ∧ j = j' ∧ k = k' ∧ x = x' ∧ y = y' ∧ z = z'
  · obtain ⟨rfl, rfl, rfl, rfl, rfl, rfl⟩ := e
    --> K : Tri 0 1 2 (2 * i) (2 * j) (2 * k) (Y 0 1 2 (2 * i) (2 * j) (2 * k))
    --> ⊢ (gi 1)⁻¹ * ((if 2 * i = 2 * i ∧ x = x then nr (2 * i) x else 0) * ((if 2 * j = 2 * j ∧ y = y then nr (2 * j) y else 0) * ((if 2 * k = 2 * k ∧ z = z then nr (2 * k) z else 0) * gi (Y 0 1 2 (2 * i) (2 * j) (2 * k) * Y 0 1 2 (2 * i) (2 * j) (2 * k))))) = if i = i ∧ j = j ∧ k = k ∧ x = x ∧ y = y ∧ z = z then (iw i j k x y z)⁻¹ else 0
    have := (gi_one (ι := Fin 3 × Fin 3)).ne'
    --> this : gi 1 ≠ 0
    rw [Y_eq (i + j - k) (i + k - j) (j + k - i) (by have : Ok i j k := h; unfold Ok at this; omega), gi_T D0]
    --> ⊢ (gi 1)⁻¹ * (… * (… * (… * (nT (i + j - k) (i + k - j) (j + k - i) * gi 1)))) = …
    simp [iw, inv1, inv3]; /-> ⊢ (gi 1)⁻¹ * (nr (2 * i) x * (nr (2 * j) y * (nr (2 * k) z * …))) = nr (2 * k) z * (nr (2 * j) y * (nr (2 * i) x * nT (i + j - k) (i + k - j) (j + k - i))) -/ field_simp
  --> e : ¬(i = i' ∧ j = j' ∧ k = k' ∧ x = x' ∧ y = y' ∧ z = z')
  · rw [if_neg e]; /-> ⊢ (gi 1)⁻¹ * ((if 2 * i = 2 * i' ∧ x = x' then nr (2 * i) x else 0) * ((if 2 * j = 2 * j' ∧ y = y' then nr (2 * j) y else 0) * ((if 2 * k = 2 * k' ∧ z = z' then nr (2 * k) z else 0) * gi (Y 0 1 2 (2 * i) (2 * j) (2 * k) * Y 0 1 2 (2 * i') (2 * j') (2 * k'))))) = 0 -/ split_ifs <;> first | (exfalso; omega) | simp

def mom (p : R9) : F6 ℝ := fun i j k x y z => ip (E0 i j k x y z) p
lemma un_mom (p i) : un (mom p) i = ip (un E0 i) p := rfl
lemma mom_bad {i j k} (h : ¬Ok i j k) (p x y z) : mom p i j k x y z = 0 := by
  rw [mom, show E0 i j k x y z = 0 from E0_bad (i := (i, j, k, x, y, z)) h]; /-> ⊢ (ip 0) p = 0 -/ simp
def Inv : Submodule ℝ R9 := .span ℝ (Set.range (un E0))
lemma E0_mem (i j k x y z) : E0 i j k x y z ∈ Inv := Submodule.subset_span ⟨(i, j, k, x, y, z), rfl⟩

lemma parseval {p} (hp : p ∈ Inv) (q) : ∀ᶠ N in Filter.atTop, ip p q = ∑ i ∈ cube N, un iw i * (un (mom p) i * un (mom q) i) := by
  simp only [un_mom]
  --> ⊢ ∀ᶠ (N : ℕ) in Filter.atTop, (ip p) q = ∑ i ∈ cube N, un iw i * ((ip (un E0 i)) p * (ip (un E0 i)) q)
  induction hp using Submodule.span_induction with
  | mem _ h =>
    --> h : x✝ ∈ Set.range (un E0)
    --> ⊢ ∀ᶠ (N : ℕ) in Filter.atTop, (ip x✝) q = ∑ i ∈ cube N, un iw i * ((ip (un E0 i)) x✝ * (ip (un E0 i)) q)
    obtain ⟨u, rfl⟩ := h
    --> u : Ix
    --> ⊢ ∀ᶠ (N : ℕ) in Filter.atTop, (ip (un E0 u)) q = ∑ i ∈ cube N, un iw i * ((ip (un E0 i)) (un E0 u) * (ip (un E0 i)) q)
    by_cases g : un Good u
    swap; /-> g : ¬un Good u -/ · simp [E0_bad g]
    --> g : un Good u
    have : ∀ᶠ N in Filter.atTop, u ∈ cube N := by
      obtain ⟨i, j, k, x, y, z⟩ := u
      --> i j k x y z : ℕ;  g : un Good (i, j, k, x, y, z)
      --> ⊢ ∀ᶠ (N : ℕ) in Filter.atTop, (i, j, k, x, y, z) ∈ cube N
      exact Filter.eventually_atTop.2 ⟨i + j + k + x + y + z + 1, fun N h => mem_cube.2 (by omega)⟩
    filter_upwards [this] with N hN
    --> N : ℕ;  hN : u ∈ cube N
    simp [ip_comm _ (un E0 u), ip_E0 g, hN, (iw_pos u).ne']
  --> ⊢ ∀ᶠ (N : ℕ) in Filter.atTop, (ip 0) q = ∑ i ∈ cube N, un iw i * ((ip (un E0 i)) 0 * (ip (un E0 i)) q)
  | zero => simp
  --> r : R9;  hx✝ : p ∈ Submodule.span ℝ (Set.range (un E0))
  --> hy✝ : r ∈ Submodule.span ℝ (Set.range (un E0))
  --> hp : ∀ᶠ (N : ℕ) in Filter.atTop, (ip p) q = ∑ i ∈ cube N, un iw i * ((ip (un E0 i)) p * (ip (un E0 i)) q)
  --> hr : ∀ᶠ (N : ℕ) in Filter.atTop, (ip r) q = ∑ i ∈ cube N, un iw i * ((ip (un E0 i)) r * (ip (un E0 i)) q)
  --> ⊢ ∀ᶠ (N : ℕ) in Filter.atTop, (ip (p + r)) q = ∑ i ∈ cube N, un iw i * ((ip (un E0 i)) (p + r) * (ip (un E0 i)) q)
  | add p r _ _ hp hr => filter_upwards [hp, hr] with N hp hr; /-> N : ℕ;  hp : (ip p) q = ∑ i ∈ cube N, un iw i * ((ip (un E0 i)) p * (ip (un E0 i)) q);  hr : (ip r) q = ∑ i ∈ cube N, un iw i * ((ip (un E0 i)) r * (ip (un E0 i)) q) -/ simp [hp, hr, add_mul, mul_add, sum_add_distrib]
  --> c : ℝ;  hx✝ : p ∈ Submodule.span ℝ (Set.range (un E0))
  --> hp : ∀ᶠ (N : ℕ) in Filter.atTop, (ip p) q = ∑ i ∈ cube N, un iw i * ((ip (un E0 i)) p * (ip (un E0 i)) q)
  --> ⊢ ∀ᶠ (N : ℕ) in Filter.atTop, (ip (c • p)) q = ∑ i ∈ cube N, un iw i * ((ip (un E0 i)) (c • p) * (ip (un E0 i)) q)
  | smul c p _ hp => filter_upwards [hp] with N hp; /-> N : ℕ;  hp : (ip p) q = ∑ i ∈ cube N, un iw i * ((ip (un E0 i)) p * (ip (un E0 i)) q) -/ simp [hp, mul_sum, mul_assoc, mul_left_comm c]

def Sym6 {α} (f : F6 α) : Prop := ∀ i j k x y z, f j i k y x z = f i j k x y z ∧ f i k j x z y = f i j k x y z
def S9 : Submodule ℝ R9 where
  carrier := {p | p ∈ Inv ∧ Sym6 (mom p)}
  zero_mem' := ⟨zero_mem _, by simp [Sym6, mom]⟩
  add_mem' hp hq := ⟨add_mem hp.1 hq.1, fun i j k x y z => by
    --> ⊢ mom (a✝ + b✝) j i k y x z = mom (a✝ + b✝) i j k x y z ∧ mom (a✝ + b✝) i k j x z y = mom (a✝ + b✝) i j k x y z
    have := hp.2 i j k x y z; have := hq.2 i j k x y z
    --> this✝ : mom a✝ j i k y x z = mom a✝ i j k x y z ∧ mom a✝ i k j x z y = mom a✝ i j k x y z
    --> this : mom b✝ j i k y x z = mom b✝ i j k x y z ∧ mom b✝ i k j x z y = mom b✝ i j k x y z
    simp only [mom, map_add] at *; constructor <;> linarith⟩
  smul_mem' c p hp := ⟨Inv.smul_mem c hp.1, fun i j k x y z => by
    --> ⊢ mom (c • p) j i k y x z = mom (c • p) i j k x y z ∧ mom (c • p) i k j x z y = mom (c • p) i j k x y z
    have := hp.2 i j k x y z
    --> this : mom p j i k y x z = mom p i j k x y z ∧ mom p i k j x z y = mom p i j k x y z
    simp only [mom, map_smul] at *; /-> this : (ip (E0 j i k y x z)) p = (ip (E0 i j k x y z)) p ∧ (ip (E0 i k j x z y)) p = (ip (E0 i j k x y z)) p  ⊢ c • (ip (E0 j i k y x z)) p = c • (ip (E0 i j k x y z)) p ∧ c • (ip (E0 i k j x z y)) p = c • (ip (E0 i j k x y z)) p -/ simp only [this, and_self]⟩

lemma exists_state {m : F6 ℝ} (hm : Sym6 m) (N) (h : ∀ i, un m i ≠ 0 → un Good i ∧ i ∈ cube N) : ∃ p ∈ S9, mom p = m := by
  suffices e : mom (∑ i ∈ cube N, (un m i * un iw i) • un E0 i) = m from
    ⟨_, ⟨sum_mem fun _ _ => Inv.smul_mem _ (E0_mem _ _ _ _ _ _), by rwa [e]⟩, e⟩
  --> ⊢ mom (∑ i ∈ cube N, (un m i * un iw i) • un E0 i) = m
  suffices ∀ u, un (mom (∑ i ∈ cube N, (un m i * un iw i) • un E0 i)) u = un m u by
    --> this : ∀ (u : Ix), un (mom (∑ i ∈ cube N, (un m i * un iw i) • un E0 i)) u = un m u
    ext i j k x y z; /-> i j k x y z : ℕ  ⊢ mom (∑ i ∈ cube N, (un m i * un iw i) • un E0 i) i j k x y z = m i j k x y z -/ exact this (i, j, k, x, y, z)
  intro u
  --> u : Ix
  rw [un_mom]
  --> ⊢ (ip (un E0 u)) (∑ i ∈ cube N, (un m i * un iw i) • un E0 i) = un m u
  by_cases g : un Good u
  --> g : un Good u
  · simp [ip_E0 g, (iw_pos u).ne']; have := h u; /-> this : un m u ≠ 0 → un Good u ∧ u ∈ cube N  ⊢ u ∉ cube N → 0 = un m u -/ tauto
  --> g : ¬un Good u
  · simp [E0_bad g]; have := h u; /-> this : un m u ≠ 0 → un Good u ∧ u ∈ cube N  ⊢ 0 = un m u -/ tauto

lemma S9_closed (A : Module.End ℝ R9) (hA : ∀ p q, gi (p * A q) = gi (A p * q))
    (h1 : ∀ i j k x y z, Ok i j k → A (E0 i j k x y z) ∈ Inv) {p} (hp : p ∈ S9) {F : F6 ℝ} (hF : Sym6 F)
    (h2 : ∀ i j k x y z, Ok i j k → ip (A (E0 i j k x y z)) p = F i j k x y z) : A p ∈ S9 := by
  refine ⟨(Submodule.span_le (p := Inv.comap A)).2 ?_ hp.1, fun i j k x y z => ?_⟩
  --> ⊢ Set.range (un E0) ⊆ ↑(Submodule.comap A Inv)
  · rintro _ ⟨u, rfl⟩
    --> u : Ix  ⊢ un E0 u ∈ ↑(Submodule.comap A Inv)
    by_cases g : un Good u
    --> g : un Good u
    · exact h1 _ _ _ _ _ _ g
    --> g : ¬un Good u
    · simp [E0_bad g]
  --> i j k x y z : ℕ
  --> ⊢ mom (A p) j i k y x z = mom (A p) i j k x y z ∧ mom (A p) i k j x z y = mom (A p) i j k x y z
  have e i j k x y z : mom (A p) i j k x y z = if Ok i j k then F i j k x y z else 0 := by
    split_ifs with g
    --> g : Ok i j k  ⊢ mom (A p) i j k x y z = F i j k x y z
    · rw [← h2 _ _ _ _ _ _ g, mom, ip_eq, ip_eq, hA]
    --> g : ¬Ok i j k  ⊢ mom (A p) i j k x y z = 0
    · exact mom_bad g ..
  simp only [e]
  --> ⊢ ((if Ok j i k then F j i k y x z else 0) = if Ok i j k then F i j k x y z else 0) ∧ (if Ok i k j then F i k j x z y else 0) = if Ok i j k then F i j k x y z else 0
  exact ⟨if_congr (by unfold Ok; omega) (hF ..).1 rfl, if_congr (by unfold Ok; omega) (hF ..).2 rfl⟩

lemma Nm_E0 (i j k x y z) : Nm (E0 i j k x y z) = (2 * (i + j + k + x + y + z : ℕ) : ℝ) • E0 i j k x y z := by
  have h1 := Na_Ef D0.l j i k y x z; have h2 := Na_Ef D0.r.l k i j z x y
  --> h1 : (Na 1) (Ef 1 0 2 j i k y x z) = (2 * ↑y + 2 * ↑j) • Ef 1 0 2 j i k y x z
  --> h2 : (Na 2) (Ef 2 0 1 k i j z x y) = (2 * ↑z + 2 * ↑k) • Ef 2 0 1 k i j z x y
  simp only [Ef_l 2 0 1, Ef_r 0 2 1, Ef_l 1 0 2] at h1 h2
  --> h1 : (Na 1) (Ef 0 1 2 i j k x y z) = (2 * ↑y + 2 * ↑j) • Ef 0 1 2 i j k x y z
  --> h2 : (Na 2) (Ef 0 1 2 i j k x y z) = (2 * ↑z + 2 * ↑k) • Ef 0 1 2 i j k x y z
  rw [Nm_eq, E0, Na_Ef D0, h1, h2]; push_cast; /-> ⊢ (2 * ↑x + 2 * ↑i) • Ef 0 1 2 i j k x y z + (2 * ↑y + 2 * ↑j) • Ef 0 1 2 i j k x y z + (2 * ↑z + 2 * ↑k) • Ef 0 1 2 i j k x y z = (2 * (↑i + ↑j + ↑k + ↑x + ↑y + ↑z)) • Ef 0 1 2 i j k x y z -/ module
lemma ip_Hop (A w p i j k x y z) : ip (Hop A w E0 i j k x y z) p = Hop A w (mom p) i j k x y z := by
  simp only [Hop, pairOp, mom, map_add, map_sum, map_smul, LinearMap.add_apply, LinearMap.sum_apply, LinearMap.smul_apply]
lemma mom_Hp (A) {w : ℝ} (hw : w ≠ 0) {i j k} (h : Ok i j k) (p x y z) :
    mom (Hp w (V9 A w) p) i j k x y z = Hop A w (mom p) i j k x y z / (4 * w ^ 2) := by
  rw [← ip_Hop, ← Hp_E0 A hw h, mom, ip_eq, Hp_symm, ← ip_eq]; /-> ⊢ (ip ((Hp w (V9 A w)) (E0 i j k x y z))) p = (ip ((4 * w ^ 2) • (Hp w (V9 A w)) (E0 i j k x y z))) p / (4 * w ^ 2) -/ simp [hw]
lemma mom_Nm (p i j k x y z) : mom (Nm p) i j k x y z = 2 * (i + j + k + x + y + z : ℕ) * mom p i j k x y z := by
  rw [mom, ip_eq, Nm_symm, ← ip_eq, Nm_E0, map_smul]; /-> ⊢ ((2 * ↑(i + j + k + x + y + z)) • ip (E0 i j k x y z)) p = 2 * ↑(i + j + k + x + y + z) * mom p i j k x y z -/ rfl

lemma pairOp_swap (f : ℕ → ℕ → ℕ → ℕ → ℝ) (i j k x y) : pairOp f j i k y x = pairOp (fun i j x y => f j i y x) i j k x y := by
  have al l m n s t : alpha l m n s t = alpha m l n t s := by simp only [alpha]; split_ifs <;> first | rfl | (rw [mul_comm (4 * _ - 1)]; ring)
  have e d g : mix j i k d g = mix i j k g d := by
    simp only [mix, sum_range_succ, sum_range_zero, al (2 * j), al (2 * j + 1 - _), and_comm (a := _ = d), and_comm (a := d = _)]; ring
  simp only [pairOp, e, smul_eq_mul, sum_range_succ, sum_range_zero]; ring
lemma Sym6.hop {f : F6 ℝ} (h : Sym6 f) (A w) : Sym6 (Hop A w f) := by
  intro i j k x y z
  --> i j k x y z : ℕ
  --> ⊢ Hop A w f j i k y x z = Hop A w f i j k x y z ∧ Hop A w f i k j x z y = Hop A w f i j k x y z
  have h1 : f = fun i j k x y z => f j i k y x z := by ext; /-> ⊢ f x✝⁵ x✝⁴ x✝³ x✝² x✝¹ x✝ = f x✝⁴ x✝⁵ x✝³ x✝¹ x✝² x✝ -/ exact (h ..).1
  have h2 : f = fun i j k x y z => f i k j x z y := by ext; /-> ⊢ f x✝⁵ x✝⁴ x✝³ x✝² x✝¹ x✝ = f x✝⁵ x✝³ x✝⁴ x✝² x✝ x✝¹ -/ exact (h ..).2
  constructor
  --> ⊢ Hop A w f j i k y x z = Hop A w f i j k x y z
  · conv_lhs => rw [h1]
    --> ⊢ Hop A w (fun i j k x y z => f j i k y x z) j i k y x z = Hop A w f i j k x y z
    simp only [Hop, pairOp_swap _ i j k x y]; ring
  --> ⊢ Hop A w f i k j x z y = Hop A w f i j k x y z
  · conv_lhs => rw [h2]
    --> ⊢ Hop A w (fun i j k x y z => f i k j x z y) i k j x z y = Hop A w f i j k x y z
    simp only [Hop, pairOp_swap _ j k i y z]; ring

lemma sector9 (A) {w : ℝ} (hw : w ≠ 0) : Sector (V9 A w) S9 := by
  have hN p (hp : p ∈ S9) : Nm p ∈ S9 := by
    refine S9_closed Nm Nm_symm (fun i j k x y z _ => Nm_E0 .. ▸ Inv.smul_mem _ (E0_mem _ _ _ _ _ _)) hp
      (F := fun i j k x y z => 2 * (i + j + k + x + y + z : ℕ) * mom p i j k x y z) (fun i j k x y z => ?_) fun i j k x y z _ => by rw [Nm_E0, map_smul]; /-> i j k x y z : ℕ;  x✝ : Ok i j k  ⊢ ((2 * ↑(i + j + k + x + y + z)) • ip (E0 i j k x y z)) p = 2 * ↑(i + j + k + x + y + z) * mom p i j k x y z -/ rfl
    --> i j k x y z : ℕ
    --> ⊢ (fun i j k x y z => 2 * ↑(i + j + k + x + y + z) * mom p i j k x y z) j i k y x z = (fun i j k x y z => 2 * ↑(i + j + k + x + y + z) * mom p i j k x y z) i j k x y z ∧ (fun i j k x y z => 2 * ↑(i + j + k + x + y + z) * mom p i j k x y z) i k j x z y = (fun i j k x y z => 2 * ↑(i + j + k + x + y + z) * mom p i j k x y z) i j k x y z
    simp only [hp.2 i j k x y z]; /-> ⊢ 2 * ↑(j + i + k + y + x + z) * mom p i j k x y z = … ∧ 2 * ↑(i + k + j + x + z + y) * mom p i j k x y z = … -/ constructor <;> ring_nf
  have hr p (hp : p ∈ S9) : rho * p ∈ S9 := by
    have e i j k x y z : LinearMap.mulLeft ℝ rho (E0 i j k x y z) = ∑ s ∈ range 3, (radial i x 1 s • E0 i j k (x + 1 - s) y z
        + radial j y 1 s • E0 i j k x (y + 1 - s) z + radial k z 1 s • E0 i j k x y (z + 1 - s)) := by
      have h1 := G_Ef 1 0 2 j i k y x z; have h2 := G_Ef 2 0 1 k i j z x y
      --> h1 : G 1 1 * Ef 1 0 2 j i k y x z = ∑ s ∈ range 3, radial j y 1 s • Ef 1 0 2 j i k (y + 1 - s) x z
      --> h2 : G 2 2 * Ef 2 0 1 k i j z x y = ∑ s ∈ range 3, radial k z 1 s • Ef 2 0 1 k i j (z + 1 - s) x y
      simp only [Ef_l 2 0 1, Ef_r 0 2 1, Ef_l 1 0 2] at h1 h2
      --> h1 : G 1 1 * Ef 0 1 2 i j k x y z = ∑ x_1 ∈ range 3, radial j y 1 x_1 • Ef 0 1 2 i j k x (y + 1 - x_1) z
      --> h2 : G 2 2 * Ef 0 1 2 i j k x y z = ∑ x_1 ∈ range 3, radial k z 1 x_1 • Ef 0 1 2 i j k x y (z + 1 - x_1)
      simp only [LinearMap.mulLeft_apply, rho_eq, add_mul, E0, G_Ef, h1, h2, sum_add_distrib]
    refine S9_closed (LinearMap.mulLeft ℝ rho) (fun p q => by simp [mul_left_comm, mul_assoc]) (fun i j k x y z _ => ?_) hp
      (F := fun i j k x y z => ∑ s ∈ range 3, (radial i x 1 s * mom p i j k (x + 1 - s) y z
        + radial j y 1 s * mom p i j k x (y + 1 - s) z + radial k z 1 s * mom p i j k x y (z + 1 - s))) (fun i j k x y z => ?_) fun i j k x y z _ => by rw [e]; /-> i j k x y z : ℕ;  x✝ : Ok i j k  ⊢ (ip (∑ s ∈ range 3, (radial i x 1 s • E0 i j k (x + 1 - s) y z + radial j y 1 s • E0 i j k x (y + 1 - s) z + radial k z 1 s • E0 i j k x y (z + 1 - s)))) p = ∑ s ∈ range 3, (radial i x 1 s * mom p i j k (x + 1 - s) y z + radial j y 1 s * mom p i j k x (y + 1 - s) z + radial k z 1 s * mom p i j k x y (z + 1 - s)) -/ simp [mom]
    --> i j k x y z : ℕ;  x✝ : Ok i j k  ⊢ (LinearMap.mulLeft ℝ rho) (E0 i j k x y z) ∈ Inv
    · rw [e]; /-> ⊢ ∑ s ∈ range 3, (radial i x 1 s • E0 i j k (x + 1 - s) y z + radial j y 1 s • E0 i j k x (y + 1 - s) z + radial k z 1 s • E0 i j k x y (z + 1 - s)) ∈ Inv -/ exact sum_mem fun _ _ => add_mem (add_mem (Inv.smul_mem _ (E0_mem _ _ _ _ _ _)) (Inv.smul_mem _ (E0_mem _ _ _ _ _ _))) (Inv.smul_mem _ (E0_mem _ _ _ _ _ _))
    --> i j k x y z : ℕ  ⊢ (long)
    · simp only [hp.2 i j k]; constructor <;> exact sum_congr rfl fun _ _ => by ring
  refine ⟨?_, hN, hr, fun p hp => ?_⟩
  --> ⊢ 1 ∈ S9
  · have h0 a : (1 : R9) ∈ Hm a 0 := ⟨by simp [La_eq], by simp [Eu_eq]⟩
    have e : (1 : R9) = un E0 (0, 0, 0, 0, 0, 0) := by
      simpa [un, E0, Ef, Lg, Y, Ok2, Ok] using eq_T D0 (h0 _) (h0 _) (h0 _) one_ne_zero 1 0 0 0 (by simp [mono])
    have m i j k x y z := (ip_comm _ _).trans (ip_E0 (u := (0, 0, 0, 0, 0, 0)) (by decide) (i, j, k, x, y, z))
    --> m : ∀ (i j k x y z : ℕ), (ip (un E0 (i, j, k, x, y, z))) (un E0 (0, 0, 0, 0, 0, 0)) = if (0, 0, 0, 0, 0, 0) = (i, j, k, x, y, z) then (un iw (0, 0, 0, 0, 0, 0))⁻¹ else 0
    rw [e]; refine ⟨E0_mem _ _ _ _ _ _, fun i j k x y z => ⟨(m ..).trans (.trans ?_ (m ..).symm), (m ..).trans (.trans ?_ (m ..).symm)⟩⟩ <;>
      exact if_congr (by simp only [Prod.mk.injEq]; omega) rfl rfl
  --> p : Pl (Fin 3 × Fin 3);  hp : p ∈ S9  ⊢ V9 A w * p ∈ S9
  have : ((4 * w ^ 2) • Hp w (V9 A w)) p ∈ S9 := by
    refine S9_closed _ (fun p q => by simp [Hp_symm]) (fun i j k x y z h => ?_) hp (hp.2.hop A w) fun i j k x y z h => ?_ <;>
      rw [LinearMap.smul_apply, Hp_E0 A hw h]
    --> i j k x y z : ℕ;  h : Ok i j k  ⊢ Hop A w E0 i j k x y z ∈ Inv
    · unfold Hop pairOp
      repeat' first | with_reducible refine Submodule.add_mem _ ?_ ?_ | with_reducible refine Submodule.sum_mem _ fun _ _ => ?_ | with_reducible refine Submodule.smul_mem _ _ ?_
      --> x✝⁶ : x✝⁷ ∈ range 3;  x✝⁴ : x✝⁵ ∈ range 3;  x✝² : x✝³ ∈ range 3;  x✝ : x✝¹ ∈ range 3
      --> ⊢ (fun i j x y => E0 i j k x y z) (i + 1 - x✝³) (j + 1 - x✝⁷) (x + x✝³ - x✝¹) (y + x✝⁷ - x✝⁵) ∈ Inv
      all_goals exact E0_mem _ _ _ _ _ _
    --> i j k x y z : ℕ;  h : Ok i j k  ⊢ (ip (Hop A w E0 i j k x y z)) p = Hop A w (mom p) i j k x y z
    · exact ip_Hop ..
  rw [LinearMap.smul_apply, S9.smul_mem_iff (by positivity), Hp_eq, Up_eq] at this
  --> this : w • Nm p + (V9 A w + (w * ↑(Fintype.card (Fin 3 × Fin 3)) / 2) • 1 - (w / 4) • rho) * p ∈ S9
  simp only [sub_mul, add_mul, smul_mul_assoc, one_mul] at this
  --> this : w • Nm p + (V9 A w * p + (w * ↑(Fintype.card (Fin 3 × Fin 3)) / 2) • p - (w / 4) • (rho * p)) ∈ S9
  rwa [S9.add_mem_iff_right (S9.smul_mem _ (hN p hp)), S9.sub_mem_iff_left (S9.smul_mem _ (hr p hp)), S9.add_mem_iff_left (S9.smul_mem _ hp)] at this

abbrev Bef (a x b y : ℕ) : Prop := b < a ∨ b = a ∧ y ≤ x
/-- Reads `f` at the sorted index. -/
def srt {α} (f : F6 α) : F6 α := fun a b c x y z =>
  if Bef a x b y then if Bef b y c z then f a b c x y z else if Bef a x c z then f a c b x z y else f c a b z x y
  else if Bef a x c z then f b a c y x z else if Bef b y c z then f b c a y z x else f c b a z y x
lemma srt_sym {α} (f : F6 α) : Sym6 (srt f) := by
  intro i j k x y z
  --> i j k x y z : ℕ  ⊢ srt f j i k y x z = srt f i j k x y z ∧ srt f i k j x z y = srt f i j k x y z
  have e {a b c x y z a' b' c' x' y' z'} (h : a = a' ∧ b = b' ∧ c = c' ∧ x = x' ∧ y = y' ∧ z = z') : f a b c x y z = f a' b' c' x' y' z' := by simp [h]
  unfold srt Bef; constructor <;> split_ifs <;> first | rfl | exact e (by omega)
lemma Sym6.comp {α β} {f : F6 α} (h : Sym6 f) (g : α → β) : Sym6 fun i j k x y z => g (f i j k x y z) :=
  fun _ _ _ _ _ _ => ⟨congrArg g (h ..).1, congrArg g (h ..).2⟩
lemma srt_ex {α} (g : F6 α) (u : Ix) : ∃ v : Ix, un (srt g) u = un g v ∧ ∀ β (f : F6 β), Sym6 f → un f v = un f u := by
  obtain ⟨a, b, c, x, y, z⟩ := u
  --> a b c x y z : ℕ
  --> ⊢ ∃ v, un (srt g) (a, b, c, x, y, z) = un g v ∧ ∀ (β : Type) (f : F6 β), Sym6 f → un f v = un f (a, b, c, x, y, z)
  simp only [un, srt]; split_ifs
  --> h✝¹ : Bef a x b y;  h✝ : Bef b y c z
  --> ⊢ ∃ v, g a b c x y z = g v.1 v.2.1 v.2.2.1 v.2.2.2.1 v.2.2.2.2.1 v.2.2.2.2.2 ∧ ∀ (β : Type) (f : F6 β), Sym6 f → f v.1 v.2.1 v.2.2.1 v.2.2.2.1 v.2.2.2.2.1 v.2.2.2.2.2 = f a b c x y z
  · exact ⟨(a, b, c, x, y, z), rfl, fun _ f h => rfl⟩
  --> h✝² : Bef a x b y;  h✝¹ : ¬Bef b y c z;  h✝ : Bef a x c z
  --> ⊢ ∃ v, g a c b x z y = g v.1 v.2.1 v.2.2.1 v.2.2.2.1 v.2.2.2.2.1 v.2.2.2.2.2 ∧ ∀ (β : Type) (f : F6 β), Sym6 f → f v.1 v.2.1 v.2.2.1 v.2.2.2.1 v.2.2.2.2.1 v.2.2.2.2.2 = f a b c x y z
  · exact ⟨(a, c, b, x, z, y), rfl, fun _ f h => (h ..).2⟩
  --> h✝² : Bef a x b y;  h✝¹ : ¬Bef b y c z;  h✝ : ¬Bef a x c z
  --> ⊢ ∃ v, g c a b z x y = g v.1 v.2.1 v.2.2.1 v.2.2.2.1 v.2.2.2.2.1 v.2.2.2.2.2 ∧ ∀ (β : Type) (f : F6 β), Sym6 f → f v.1 v.2.1 v.2.2.1 v.2.2.2.1 v.2.2.2.2.1 v.2.2.2.2.2 = f a b c x y z
  · exact ⟨(c, a, b, z, x, y), rfl, fun _ f h => (h ..).1.trans (h ..).2⟩
  --> h✝¹ : ¬Bef a x b y;  h✝ : Bef a x c z
  --> ⊢ ∃ v, g b a c y x z = g v.1 v.2.1 v.2.2.1 v.2.2.2.1 v.2.2.2.2.1 v.2.2.2.2.2 ∧ ∀ (β : Type) (f : F6 β), Sym6 f → f v.1 v.2.1 v.2.2.1 v.2.2.2.1 v.2.2.2.2.1 v.2.2.2.2.2 = f a b c x y z
  · exact ⟨(b, a, c, y, x, z), rfl, fun _ f h => (h ..).1⟩
  --> h✝² : ¬Bef a x b y;  h✝¹ : ¬Bef a x c z;  h✝ : Bef b y c z
  --> ⊢ ∃ v, g b c a y z x = g v.1 v.2.1 v.2.2.1 v.2.2.2.1 v.2.2.2.2.1 v.2.2.2.2.2 ∧ ∀ (β : Type) (f : F6 β), Sym6 f → f v.1 v.2.1 v.2.2.1 v.2.2.2.1 v.2.2.2.2.1 v.2.2.2.2.2 = f a b c x y z
  · exact ⟨(b, c, a, y, z, x), rfl, fun _ f h => (h ..).2.trans (h ..).1⟩
  --> h✝² : ¬Bef a x b y;  h✝¹ : ¬Bef a x c z;  h✝ : ¬Bef b y c z
  --> ⊢ ∃ v, g c b a z y x = g v.1 v.2.1 v.2.2.1 v.2.2.2.1 v.2.2.2.2.1 v.2.2.2.2.2 ∧ ∀ (β : Type) (f : F6 β), Sym6 f → f v.1 v.2.1 v.2.2.1 v.2.2.2.1 v.2.2.2.2.1 v.2.2.2.2.2 = f a b c x y z
  · exact ⟨(c, b, a, z, y, x), rfl, fun _ f h => (h ..).1.trans ((h ..).2.trans (h ..).1)⟩
lemma iw_sym : Sym6 iw := by
  intro i j k x y z
  --> i j k x y z : ℕ  ⊢ iw j i k y x z = iw i j k x y z ∧ iw i k j x z y = iw i j k x y z
  simp only [iw, inv3, nT, add_comm j i, add_comm k j]
  generalize i + j - k = p, i + k - j = q, j + k - i = r
  --> p q r : ℕ  ⊢ (long)
  rw [add_right_comm p r q, add_comm r q, add_comm q p]; constructor <;> ring

def orbit (a b c : ℕ) : ℝ := if b ≤ a ∧ c ≤ b then if a = c then 1 else if a = b ∨ b = c then 3 else 6 else 0
lemma sum_orbit (s : Finset ℕ) (F : ℕ → ℕ → ℕ → ℝ) (h1 : ∀ a b c, F b a c = F a b c) (h2 : ∀ a b c, F a c b = F a b c) :
    ∑ a ∈ s, ∑ b ∈ s, ∑ c ∈ s, F a b c = ∑ a ∈ s, ∑ b ∈ s, ∑ c ∈ s, orbit a b c * F a b c := by
  let S (o : ℕ → ℕ → ℕ → ℝ) := ∑ a ∈ s, ∑ b ∈ s, ∑ c ∈ s, o a b c * F a b c
  have l o : S (fun a b c => o b a c) = S o :=
    sum_comm.trans (sum_congr rfl fun a _ => sum_congr rfl fun b _ => sum_congr rfl fun c _ => by rw [h1])
  have r o : S (fun a b c => o a c b) = S o :=
    sum_congr rfl fun a _ => sum_comm.trans (sum_congr rfl fun b _ => sum_congr rfl fun c _ => by rw [h2])
  have e : S (fun a b c => orbit a b c + orbit b a c + orbit a c b + orbit c a b + orbit b c a + orbit c b a) = S fun _ _ _ => 6 := by
    congr; ext a b c
    --> a b c : ℕ  ⊢ orbit a b c + orbit b a c + orbit a c b + orbit c a b + orbit b c a + orbit c b a = 6
    rcases lt_trichotomy a b with h | h | h <;> rcases lt_trichotomy b c with k | k | k <;> rcases lt_trichotomy a c with m | m | m <;>
      first | (exfalso; omega) | (simp (disch := omega) only [orbit, if_pos, if_neg]; norm_num)
  --> e : (S fun a b c => orbit a b c + orbit b a c + orbit a c b + orbit c a b + orbit b c a + orbit c b a) = S fun x x_1 x_2 => 6
  have e1 := l orbit; have e2 := r orbit; have e3 := r fun a b c => orbit b a c; have e4 := l fun a b c => orbit a c b
  --> e1 : (S fun a b c => orbit b a c) = S orbit;  e2 : (S fun a b c => orbit a c b) = S orbit
  --> e3 : (S fun a b c => (fun a b c => orbit b a c) a c b) = S fun a b c => orbit b a c
  --> e4 : (S fun a b c => (fun a b c => orbit a c b) b a c) = S fun a b c => orbit a c b
  have e5 := l fun a b c => orbit c a b
  --> e5 : (S fun a b c => (fun a b c => orbit c a b) b a c) = S fun a b c => orbit c a b
  simp only [S, add_mul, sum_add_distrib, ← mul_sum] at e e1 e2 e3 e4 e5
  --> e1 : ∑ x ∈ s, ∑ x_1 ∈ s, ∑ x_2 ∈ s, orbit x_1 x x_2 * F x x_1 x_2 = ∑ a ∈ s, ∑ b ∈ s, ∑ c ∈ s, orbit a b c * F a b c
  --> e2 : ∑ x ∈ s, ∑ x_1 ∈ s, ∑ x_2 ∈ s, orbit x x_2 x_1 * F x x_1 x_2 = ∑ a ∈ s, ∑ b ∈ s, ∑ c ∈ s, orbit a b c * F a b c
  --> e3 : ∑ x ∈ s, ∑ x_1 ∈ s, ∑ x_2 ∈ s, orbit x_2 x x_1 * F x x_1 x_2 = ∑ x ∈ s, ∑ x_1 ∈ s, ∑ x_2 ∈ s, orbit x_1 x x_2 * F x x_1 x_2
  --> e4 : ∑ x ∈ s, ∑ x_1 ∈ s, ∑ x_2 ∈ s, orbit x_1 x_2 x * F x x_1 x_2 = ∑ x ∈ s, ∑ x_1 ∈ s, ∑ x_2 ∈ s, orbit x x_2 x_1 * F x x_1 x_2
  --> e5 : ∑ x ∈ s, ∑ x_1 ∈ s, ∑ x_2 ∈ s, orbit x_2 x_1 x * F x x_1 x_2 = ∑ x ∈ s, ∑ x_1 ∈ s, ∑ x_2 ∈ s, orbit x_2 x x_1 * F x x_1 x_2
  linarith

lemma shrink {m n} (h : m ≤ n) {f g : ℕ → ℝ} (h0 : ∀ i, m ≤ i → f i = 0) (h1 : ∀ i < m, f i = g i) : ∑ i ∈ range n, f i = ∑ i ∈ range m, g i :=
  (sum_subset (range_mono h) fun i _ hi => h0 i (by simpa using hi)).symm.trans (sum_congr rfl fun i hi => h1 i (mem_range.1 hi))

/-- An inner product as a sum over sorted blocks, each cut to a simplex. -/
lemma ip_blocks {p q} (hp : p ∈ S9) (hq : q ∈ S9) (J : ℕ) (P : ℕ → ℕ → ℕ → ℕ)
    (h : ∀ a b c x y z, b ≤ a → c ≤ b → J ≤ a ∨ P a b c ≤ x + y + z → mom q a b c x y z = 0) :
    ip p q = ∑ a ∈ range J, ∑ b ∈ range J, ∑ c ∈ range J, ∑ x ∈ range (P a b c), orbit a b c * (inv3 a b c * inv1 a x) *
      ∑ y ∈ range (P a b c - x), inv1 b y * ∑ z ∈ range (P a b c - x - y), inv1 c z * (mom p a b c x y z * mom q a b c x y z) := by
  have big : ∀ᶠ N in Filter.atTop, ∀ a ∈ range J, ∀ b ∈ range J, ∀ c ∈ range J, P a b c ≤ N := by
    simp only [Filter.eventually_all_finset]; intros; /-> a✝² : i✝² ∈ range J;  a✝¹ : i✝¹ ∈ range J;  a✝ : i✝ ∈ range J  ⊢ ∀ᶠ (x : ℕ) in Filter.atTop, P i✝² i✝¹ i✝ ≤ x -/ exact Filter.eventually_ge_atTop _
  obtain ⟨N, e, hP, hJ⟩ := ((parseval hp.1 q).and (big.and (Filter.eventually_ge_atTop J))).exists
  --> N : ℕ;  e : (ip p) q = ∑ i ∈ cube N, un iw i * (un (mom p) i * un (mom q) i)
  --> hP : ∀ a ∈ range J, ∀ b ∈ range J, ∀ c ∈ range J, P a b c ≤ N;  hJ : J ≤ N
  simp only [mem_range] at hP
  --> hP : ∀ a < J, ∀ b < J, ∀ c < J, P a b c ≤ N
  rw [e, sum_cube, sum_orbit] <;> simp only [un]
  rotate_left
  --> ⊢ ∀ (a b c : ℕ), ∑ x ∈ range N, ∑ x_1 ∈ range N, ∑ x_2 ∈ range N, iw b a c x x_1 x_2 * (mom p b a c x x_1 x_2 * mom q b a c x x_1 x_2) = ∑ x ∈ range N, ∑ x_1 ∈ range N, ∑ x_2 ∈ range N, iw a b c x x_1 x_2 * (mom p a b c x x_1 x_2 * mom q a b c x x_1 x_2)
  · exact fun a b c => sum_comm.trans (sum_congr rfl fun x _ => sum_congr rfl fun y _ => sum_congr rfl fun z _ => by
      --> a b c x : ℕ;  x✝² : x ∈ range N;  y : ℕ;  x✝¹ : y ∈ range N;  z : ℕ;  x✝ : z ∈ range N
      --> ⊢ iw b a c y x z * (mom p b a c y x z * mom q b a c y x z) = iw a b c x y z * (mom p a b c x y z * mom q a b c x y z)
      rw [(iw_sym ..).1, (hp.2 ..).1, (hq.2 ..).1])
  --> ⊢ ∀ (a b c : ℕ), ∑ x ∈ range N, ∑ x_1 ∈ range N, ∑ x_2 ∈ range N, iw a c b x x_1 x_2 * (mom p a c b x x_1 x_2 * mom q a c b x x_1 x_2) = ∑ x ∈ range N, ∑ x_1 ∈ range N, ∑ x_2 ∈ range N, iw a b c x x_1 x_2 * (mom p a b c x x_1 x_2 * mom q a b c x x_1 x_2)
  · exact fun a b c => sum_congr rfl fun x _ => sum_comm.trans (sum_congr rfl fun y _ => sum_congr rfl fun z _ => by
      --> a b c x : ℕ;  x✝² : x ∈ range N;  y : ℕ;  x✝¹ : y ∈ range N;  z : ℕ;  x✝ : z ∈ range N
      --> ⊢ iw a c b x z y * (mom p a c b x z y * mom q a c b x z y) = iw a b c x y z * (mom p a b c x y z * mom q a b c x y z)
      rw [(iw_sym ..).2, (hp.2 ..).2, (hq.2 ..).2])
  --> ⊢ ∑ x ∈ range N, ∑ x_1 ∈ range N, ∑ x_2 ∈ range N, orbit x x_1 x_2 * ∑ x_3 ∈ range N, ∑ x_4 ∈ range N, ∑ x_5 ∈ range N, iw x x_1 x_2 x_3 x_4 x_5 * (mom p x x_1 x_2 x_3 x_4 x_5 * mom q x x_1 x_2 x_3 x_4 x_5) = …
  have k a b c x y z (o : J ≤ a ∨ J ≤ b ∨ J ≤ c ∨ P a b c ≤ x + y + z) : orbit a b c * (iw a b c x y z * (mom p a b c x y z * mom q a b c x y z)) = 0 := by
    by_cases s : b ≤ a ∧ c ≤ b
    --> s : b ≤ a ∧ c ≤ b
    · simp [h a b c x y z s.1 s.2 (by omega)]
    --> s : ¬(b ≤ a ∧ c ≤ b)
    · rw [orbit, if_neg s, zero_mul]
  simp only [mul_sum]
  refine shrink hJ ?_ fun a ha => shrink hJ ?_ fun b hb => shrink hJ ?_ fun c hc => have := hP a ha b hb c hc
    shrink this ?_ fun x _ => shrink (by omega) ?_ fun y _ => shrink (by omega) ?_ fun z _ => by rw [iw]; /-> a : ℕ;  ha : a < J;  b : ℕ;  hb : b < J;  c : ℕ;  hc : c < J;  this : P a b c ≤ N;  x : ℕ;  x✝² : x < P a b c;  y : ℕ;  x✝¹ : y < P a b c - x;  z : ℕ;  x✝ : z < P a b c - x - y  ⊢ orbit a b c * (inv3 a b c * inv1 a x * inv1 b y * inv1 c z * …) = orbit a b c * (inv3 a b c * inv1 a x) * (inv1 b y * (inv1 c z * (mom p a b c x y z * mom q a b c x y z))) -/ ring
  --> ⊢ ∀ (i : ℕ), J ≤ i → ∑ x ∈ range N, ∑ x_1 ∈ range N, ∑ x_2 ∈ range N, ∑ x_3 ∈ range N, ∑ i_1 ∈ range N, orbit i x x_1 * (iw i x x_1 x_2 x_3 i_1 * (mom p i x x_1 x_2 x_3 i_1 * mom q i x x_1 x_2 x_3 i_1)) = 0
  · exact fun _ _ => sum_eq_zero fun _ _ => sum_eq_zero fun _ _ => sum_eq_zero fun _ _ => sum_eq_zero fun _ _ => sum_eq_zero fun _ _ => k _ _ _ _ _ _ (by omega)
  --> a : ℕ;  ha : a < J
  --> ⊢ ∀ (i : ℕ), J ≤ i → ∑ x ∈ range N, ∑ x_1 ∈ range N, ∑ x_2 ∈ range N, ∑ i_1 ∈ range N, orbit a i x * (iw a i x x_1 x_2 i_1 * (mom p a i x x_1 x_2 i_1 * mom q a i x x_1 x_2 i_1)) = 0
  · exact fun _ _ => sum_eq_zero fun _ _ => sum_eq_zero fun _ _ => sum_eq_zero fun _ _ => sum_eq_zero fun _ _ => k _ _ _ _ _ _ (by omega)
  --> a : ℕ;  ha : a < J;  b : ℕ;  hb : b < J
  --> ⊢ ∀ (i : ℕ), J ≤ i → ∑ x ∈ range N, ∑ x_1 ∈ range N, ∑ i_1 ∈ range N, orbit a b i * (iw a b i x x_1 i_1 * (mom p a b i x x_1 i_1 * mom q a b i x x_1 i_1)) = 0
  · exact fun _ _ => sum_eq_zero fun _ _ => sum_eq_zero fun _ _ => sum_eq_zero fun _ _ => k _ _ _ _ _ _ (by omega)
  --> a : ℕ;  ha : a < J;  b : ℕ;  hb : b < J;  c : ℕ;  hc : c < J;  this : P a b c ≤ N
  --> ⊢ ∀ (i : ℕ), P a b c ≤ i → ∑ x ∈ range N, ∑ i_1 ∈ range N, orbit a b c * (iw a b c i x i_1 * (mom p a b c i x i_1 * mom q a b c i x i_1)) = 0
  · exact fun _ _ => sum_eq_zero fun _ _ => sum_eq_zero fun _ _ => k _ _ _ _ _ _ (by omega)
  --> a : ℕ;  ha : a < J;  b : ℕ;  hb : b < J;  c : ℕ;  hc : c < J;  this : P a b c ≤ N;  x : ℕ
  --> x✝ : x < P a b c
  --> ⊢ ∀ (i : ℕ), P a b c - x ≤ i → ∑ i_1 ∈ range N, orbit a b c * (iw a b c x i i_1 * (mom p a b c x i i_1 * mom q a b c x i i_1)) = 0
  · exact fun _ _ => sum_eq_zero fun _ _ => k _ _ _ _ _ _ (by omega)
  --> a : ℕ;  ha : a < J;  b : ℕ;  hb : b < J;  c : ℕ;  hc : c < J;  this : P a b c ≤ N;  x : ℕ
  --> x✝¹ : x < P a b c;  y : ℕ;  x✝ : y < P a b c - x
  --> ⊢ ∀ (i : ℕ), P a b c - x - y ≤ i → orbit a b c * (iw a b c x y i * (mom p a b c x y i * mom q a b c x y i)) = 0
  · exact fun _ _ => k _ _ _ _ _ _ (by omega)

/-- What `Hop` reads. -/
lemma Hop_congr (A w) {f f' : F6 ℝ} {i j k x y z} (h : Ok i j k)
    (e : ∀ d < 3, ∀ g < 3, ∀ x' y' z', x + y + z + d + g ≤ x' + y' + z' + 4 → x' + y' + z' ≤ x + y + z + d + g →
      (d ≤ i + 1 ∧ g ≤ j + 1 → f (i + 1 - d) (j + 1 - g) k x' y' z' = f' (i + 1 - d) (j + 1 - g) k x' y' z') ∧
      (d ≤ i + 1 ∧ g ≤ k + 1 → f (i + 1 - d) j (k + 1 - g) x' y' z' = f' (i + 1 - d) j (k + 1 - g) x' y' z') ∧
      (d ≤ j + 1 ∧ g ≤ k + 1 → f i (j + 1 - d) (k + 1 - g) x' y' z' = f' i (j + 1 - d) (k + 1 - g) x' y' z')) :
    Hop A w f i j k x y z = Hop A w f' i j k x y z := by
  have pr {f f' : ℕ → ℕ → ℕ → ℕ → ℝ} {i j k x y} (h : Ok i j k) (e : ∀ d < 3, ∀ g < 3, ∀ s < 3, ∀ t < 3, d ≤ i + 1 ∧ g ≤ j + 1 →
      f (i + 1 - d) (j + 1 - g) (x + d - s) (y + g - t) = f' (i + 1 - d) (j + 1 - g) (x + d - s) (y + g - t)) : pairOp f i j k x y = pairOp f' i j k x y := by
    refine sum_congr rfl fun g hg => sum_congr rfl fun t ht => congrArg _ (sum_congr rfl fun d hd => ?_)
    --> g : ℕ;  hg : g ∈ range 3;  t : ℕ;  ht : t ∈ range 3;  d : ℕ;  hd : d ∈ range 3
    --> ⊢ mix i j k d g • ∑ s ∈ range 3, radial i x d s • f (i + 1 - d) (j + 1 - g) (x + d - s) (y + g - t) = mix i j k d g • ∑ s ∈ range 3, radial i x d s • f' (i + 1 - d) (j + 1 - g) (x + d - s) (y + g - t)
    by_cases o : d ≤ i + 1 ∧ g ≤ j + 1
    --> o : d ≤ i + 1 ∧ g ≤ j + 1
    · exact congrArg _ (sum_congr rfl fun s hs => by rw [e d (mem_range.1 hd) g (mem_range.1 hg) s (mem_range.1 hs) t (mem_range.1 ht) o])
    --> o : ¬(d ≤ i + 1 ∧ g ≤ j + 1)
    · simp [mix_zero h o]
  have on x' y' z' h1 h2 : f i j k x' y' z' = f' i j k x' y' z' := (e 1 (by omega) 1 (by omega) x' y' z' h1 h2).1 (by omega)
  unfold Hop
  refine congrArg₂ _ (congrArg₂ _ (congrArg₂ _ (congrArg₂ _ (congrArg₂ _ ?_ ?_) ?_) ?_) ?_) ?_
  --> ⊢ pairOp (fun i j x y => f i j k x y z) i j k x y = pairOp (fun i j x y => f' i j k x y z) i j k x y
  · exact pr h fun d hd g hg s _ t _ => (e d hd g hg _ _ _ (by omega) (by omega)).1
  --> ⊢ pairOp (fun i k x z => f i j k x y z) i k j x z = pairOp (fun i k x z => f' i j k x y z) i k j x z
  · exact pr (by unfold Ok at *; omega) fun d hd g hg s _ t _ => (e d hd g hg _ _ _ (by omega) (by omega)).2.1
  --> ⊢ pairOp (fun j k y z => f i j k x y z) j k i y z = pairOp (fun j k y z => f' i j k x y z) j k i y z
  · exact pr (by unfold Ok at *; omega) fun d hd g hg s _ t _ => (e d hd g hg _ _ _ (by omega) (by omega)).2.2
  --> ⊢ ∑ s ∈ range 5, single A w i x s • f i j k (x + 2 - s) y z = ∑ s ∈ range 5, single A w i x s • f' i j k (x + 2 - s) y z
  all_goals exact sum_congr rfl fun s hs => by rw [mem_range] at hs; rw [on _ _ _ (by omega) (by omega)]

end Boot
end

/-! ## Jacobi coordinates for four particles. -/
noncomputable section
namespace Boot
open MeasureTheory Filter Topology

/-- Four particles at alternate corners of the box of three Jacobi vectors. -/
def jacobi (s : ℝ) (hs : s ≠ 0) : ((Fin 3 × Fin 3 → ℝ) × (Fin 3 → ℝ)) ≃ₗ[ℝ] (Fin 4 → Space) where
  toFun v i := WithLp.toLp 2 fun k => s * (![1, 1, -1, -1] i * v.1 (0, k) + ![1, -1, 1, -1] i * v.1 (1, k) + ![1, -1, -1, 1] i * v.1 (2, k) + v.2 k)
  invFun x := (fun u => (x 0 u.2 + ![1, -1, -1] u.1 * x 1 u.2 + ![-1, 1, -1] u.1 * x 2 u.2 + ![-1, -1, 1] u.1 * x 3 u.2) / (4 * s),
    fun k => (x 0 k + x 1 k + x 2 k + x 3 k) / (4 * s))
  map_add' u v := by ext i k; simp; /-> i : Fin 4;  k : Fin 3  ⊢ s * (![1, 1, -1, -1] i * (u.1 (0, k) + v.1 (0, k)) + ![1, -1, 1, -1] i * (u.1 (1, k) + v.1 (1, k)) + ![1, -1, -1, 1] i * (u.1 (2, k) + v.1 (2, k)) + (u.2 k + v.2 k)) = s * (![1, 1, -1, -1] i * u.1 (0, k) + ![1, -1, 1, -1] i * u.1 (1, k) + ![1, -1, -1, 1] i * u.1 (2, k) + u.2 k) + s * (![1, 1, -1, -1] i * v.1 (0, k) + ![1, -1, 1, -1] i * v.1 (1, k) + ![1, -1, -1, 1] i * v.1 (2, k) + v.2 k) -/ ring
  map_smul' c v := by ext i k; simp; /-> i : Fin 4;  k : Fin 3  ⊢ s * (![1, 1, -1, -1] i * (c * v.1 (0, k)) + ![1, -1, 1, -1] i * (c * v.1 (1, k)) + ![1, -1, -1, 1] i * (c * v.1 (2, k)) + c * v.2 k) = c * (s * (![1, 1, -1, -1] i * v.1 (0, k) + ![1, -1, 1, -1] i * v.1 (1, k) + ![1, -1, -1, 1] i * v.1 (2, k) + v.2 k)) -/ ring
  left_inv v := by
    --> ⊢ (fun x => (fun u => ((x 0).ofLp u.2 + ![1, -1, -1] u.1 * (x 1).ofLp u.2 + ![-1, 1, -1] u.1 * (x 2).ofLp u.2 + ![-1, -1, 1] u.1 * (x 3).ofLp u.2) / (4 * s), fun k => ((x 0).ofLp k + (x 1).ofLp k + (x 2).ofLp k + (x 3).ofLp k) / (4 * s))) ((fun v i => WithLp.toLp 2 fun k => s * (![1, 1, -1, -1] i * v.1 (0, k) + ![1, -1, 1, -1] i * v.1 (1, k) + ![1, -1, -1, 1] i * v.1 (2, k) + v.2 k)) v) = v
    refine Prod.ext (funext fun ⟨a, k⟩ => ?_) (funext fun k => ?_)
    --> x✝ : Fin 3 × Fin 3;  a k : Fin 3  ⊢ (… …).1 (a, k) = v.1 (a, k)
    · fin_cases a <;> simp <;> field_simp <;> ring
    --> k : Fin 3  ⊢ (… …).2 k = v.2 k
    · simp; field_simp; /-> ⊢ v.1 (0, k) + v.1 (1, k) + v.1 (2, k) + v.2 k + (v.1 (0, k) + -v.1 (1, k) + -v.1 (2, k) + v.2 k) + (-v.1 (0, k) + v.1 (1, k) + -v.1 (2, k) + v.2 k) + (-v.1 (0, k) + -v.1 (1, k) + v.1 (2, k) + v.2 k) = v.2 k * 4 -/ ring
  right_inv x := by ext i k; fin_cases i <;> simp <;> field_simp <;> ring

lemma energy_iff {A w : ℝ} (hw : 0 < w) (V : Pl (Fin 3 × Fin 3))
    (hV : ∀ y : Fin 3 × Fin 3 → ℝ, MvPolynomial.eval y V = ∑ a : Fin 3,
      (((∑ k, (y (a, k) + y (a + 1, k)) ^ 2) / (2 * w) - A) ^ 2 + ((∑ k, (y (a, k) - y (a + 1, k)) ^ 2) / (2 * w) - A) ^ 2)) (E : ℝ) :
    EnergyAtLeast 4 (fun _ => 1) (pairSum fun r => (r ^ 2 - A) ^ 2) E ↔ ∀ f, E * In (f * f) ≤ In (f * Ht w V f) := by
  have : (volume : Measure ((Fin 3 × Fin 3 → ℝ) × (Fin 3 → ℝ))).IsAddHaarMeasure := Measure.prod.instIsAddHaarMeasure _ _
  obtain ⟨s, hs, e⟩ : ∃ s : ℝ, s ≠ 0 ∧ w = 1 / (8 * s ^ 2) := ⟨√(1 / (8 * w)), by positivity, by rw [Real.sq_sqrt (by positivity)]; /-> ⊢ w = 1 / (8 * (1 / (8 * w))) -/ field_simp⟩
  let K (l : (Fin 4 → Space) →L[ℝ] ℝ) : ℝ := ∑ i, ∑ k, l (Pi.single i (EuclideanSpace.single k 1)) ^ 2 / (2 * 1)
  rw [← low_temperate hw.le, ← low_prod (κ := Fin 3) w (by fun_prop), abs_of_pos hw,
    Low.equiv (K' := K) (V' := fun x => pairSum (fun r => (r ^ 2 - A) ^ 2) x - E) (jacobi s hs).toContinuousLinearEquiv]
  --> ⊢ … ↔ Low K fun x => pairSum (fun r => (r ^ 2 - A) ^ 2) x - E
  · refine forall₃_congr fun ψ h1 h2 => ?_
    --> ψ : (Fin 4 → Space) → ℝ;  h1 : ContDiff ℝ (↑⊤) ψ;  h2 : HasCompactSupport ψ
    --> ⊢ E * ∫ (x : Fin 4 → Space), ψ x ^ 2 ≤ ∫ (x : Fin 4 → Space), kinetic (fun x => 1) ψ x + … * ψ x ^ 2 ↔ 0 ≤ ∫ (x : Fin 4 → Space), K (fderiv ℝ ψ x) + (fun x => pairSum (fun r => (r ^ 2 - A) ^ 2) x - E) x * ψ x ^ 2
    have i1 := energy_int (K := K) (V := pairSum fun r => (r ^ 2 - A) ^ 2) (by fun_prop) (by simp [K]) (by unfold pairSum; fun_prop) h1 h2
    --> i1 : Integrable (fun x => K (fderiv ℝ ψ x) + pairSum (fun r => (r ^ 2 - A) ^ 2) x * ψ x ^ 2) volume
    have i2 := energy_int (K := fun _ => 0) (V := fun _ => E) continuous_const rfl continuous_const h1 h2
    --> i2 : Integrable (fun x => 0 + E * ψ x ^ 2) volume
    simp only [zero_add] at i2
    --> i2 : Integrable (fun x => E * ψ x ^ 2) volume
    simp only [sub_mul, ← add_sub_assoc]
    --> ⊢ … ↔ 0 ≤ ∫ (x : Fin 4 → Space), K (fderiv ℝ ψ x) + … * ψ x ^ 2 - E * ψ x ^ 2
    rw [integral_sub i1 i2, sub_nonneg, integral_const_mul]; /-> ⊢ … ↔ E * ∫ (a : Fin 4 → Space), ψ a ^ 2 ≤ ∫ (a : Fin 4 → Space), K (fderiv ℝ ψ a) + pairSum (fun r => (r ^ 2 - A) ^ 2) a * ψ a ^ 2 -/ rfl
  --> ⊢ ∀ (l : (Fin 4 → Space) →L[ℝ] ℝ), Kin w ((l ∘SL ↑(jacobi s hs).toContinuousLinearEquiv) ∘SL ContinuousLinearMap.inl ℝ (Fin 3 × Fin 3 → ℝ) (Fin 3 → ℝ)) + Kin w ((l ∘SL ↑(jacobi s hs).toContinuousLinearEquiv) ∘SL ContinuousLinearMap.inr ℝ (Fin 3 × Fin 3 → ℝ) (Fin 3 → ℝ)) = K l
  · intro l
    --> l : (Fin 4 → Space) →L[ℝ] ℝ
    have h x : l x = ∑ i, ∑ k, x i k * l (Pi.single i (EuclideanSpace.single k 1)) := by
      simp only [← smul_eq_mul, ← map_smul, ← map_sum]; congr 1; ext i k
      --> i : Fin 4;  k : Fin 3
      --> ⊢ (x i).ofLp k = ((∑ x_1, ∑ x_2, (x x_1).ofLp x_2 • Pi.single x_1 (EuclideanSpace.single x_2 1)) i).ofLp k
      fin_cases i <;> fin_cases k <;> simp [Fin.sum_univ_four, Fin.sum_univ_three]
    obtain ⟨c, hc⟩ : ∃ c : Fin 4 → Fin 3 → ℝ, ∀ i k, l (Pi.single i (EuclideanSpace.single k 1)) = c i k := ⟨_, fun _ _ => rfl⟩
    simp only [K, hc] at h ⊢
    --> h : ∀ (x : Fin 4 → Space), l x = ∑ x_1, ∑ x_2, (x x_1).ofLp x_2 * c x_1 x_2
    --> ⊢ … = ∑ x, ∑ x_1, c x x_1 ^ 2 / (2 * 1)
    simp only [Kin, ContinuousLinearMap.comp_apply, h, Fintype.sum_prod_type]
    --> ⊢ w * ∑ x, ∑ y, (∑ x_1, ∑ x_2, (… ((ContinuousLinearMap.inl ℝ (Fin 3 × Fin 3 → ℝ) (Fin 3 → ℝ)) (Pi.single (x, y) 1)) x_1).ofLp x_2 * c x_1 x_2) ^ 2 + w * ∑ x, (∑ x_1, ∑ x_2, (… ((ContinuousLinearMap.inr ℝ (Fin 3 × Fin 3 → ℝ) (Fin 3 → ℝ)) (Pi.single x 1)) x_1).ofLp x_2 * c x_1 x_2) ^ 2 = ∑ x, ∑ x_1, c x x_1 ^ 2 / (2 * 1)
    simp [jacobi, Fin.sum_univ_four, Fin.sum_univ_three, e]; field_simp; ring
  --> ⊢ ∀ (x : (Fin 3 × Fin 3 → ℝ) × (Fin 3 → ℝ)), (val x.1) (ev V) - E = pairSum (fun r => (r ^ 2 - A) ^ 2) ((jacobi s hs).toContinuousLinearEquiv x) - E
  · intro v
    --> v : (Fin 3 × Fin 3 → ℝ) × (Fin 3 → ℝ)
    --> ⊢ (val v.1) (ev V) - E = pairSum (fun r => (r ^ 2 - A) ^ 2) ((jacobi s hs).toContinuousLinearEquiv v) - E
    simp only [val_ev, hV, pairSum, EuclideanSpace.real_norm_sq_eq, ← Finset.filter_gt_eq_Iio, Finset.sum_filter]
    --> ⊢ ∑ a, (((∑ k, (v.1 (a, k) + v.1 (a + 1, k)) ^ 2) / (2 * w) - A) ^ 2 + ((∑ k, (v.1 (a, k) - v.1 (a + 1, k)) ^ 2) / (2 * w) - A) ^ 2) - E = (∑ x, ∑ a, if a < x then (∑ x_1, (… v x - (jacobi s hs).toContinuousLinearEquiv v a).ofLp x_1 ^ 2 - A) ^ 2 else 0) - E
    simp [jacobi, Fin.sum_univ_four, Fin.sum_univ_three, e]; field_simp; ring

end Boot
end

/-! ## What the numerical facts say. -/
noncomputable section
namespace Boot
open Finset
open Numerics (bond wide tight shift second degree classes probes kind sortedKind rep height mass element moment schur scaled direction
  guess grain jmax shape size planes coef place pos weight pack plane part grains moment0 moment1 moment2 lowerBound upperBound)
set_option maxRecDepth 10000
attribute [local irreducible] Numerics.bond Numerics.wide Numerics.tight Numerics.shift Numerics.second Numerics.degree Numerics.classes
  Numerics.probes Numerics.jmax Numerics.guess Numerics.grain Numerics.lowerBound Numerics.upperBound

lemma mix_eq : Numerics.mix = mix := rfl
lemma radial_eq : Numerics.radial = radial := rfl
lemma single_eq : Numerics.single = single (bond ^ 2) := rfl
lemma inv1_eq : Numerics.inverse1 = inv1 := rfl
lemma inv3_eq : Numerics.inverse3 = inv3 := rfl

lemma eval_V9 (A) {w : ℝ} (hw : w ≠ 0) (y : Fin 3 × Fin 3 → ℝ) : MvPolynomial.eval y (V9 A w) = ∑ a : Fin 3,
    (((∑ k, (y (a, k) + y (a + 1, k)) ^ 2) / (2 * w) - A) ^ 2 + ((∑ k, (y (a, k) - y (a + 1, k)) ^ 2) / (2 * w) - A) ^ 2) := by
  simp [V9, quartic, rho_eq, G, Fin.sum_univ_three]; field_simp; ring
lemma Up_low (A) {w : ℝ} (hw : w ≠ 0) (y) :
    9 / 2 * w - 12 * A * (w ^ 2 / 16) - 6 * (w ^ 2 / 16) ^ 2 ≤ MvPolynomial.eval y (Up w (V9 A w)) := by
  have : 0 ≤ MvPolynomial.eval y (V9 (A + w ^ 2 / 16) w) := by rw [eval_V9 _ hw]; /-> ⊢ 0 ≤ ∑ a, (((∑ k, (y (a, k) + y (a + 1, k)) ^ 2) / (2 * w) - (A + w ^ 2 / 16)) ^ 2 + ((∑ k, (y (a, k) - y (a + 1, k)) ^ 2) / (2 * w) - (A + w ^ 2 / 16)) ^ 2) -/ positivity
  rw [← sub_nonneg]; refine this.trans_eq ?_
  --> ⊢ (MvPolynomial.eval y) (V9 (A + w ^ 2 / 16) w) = … - (9 / 2 * w - 12 * A * (w ^ 2 / 16) - 6 * (w ^ 2 / 16) ^ 2)
  simp [Up_eq, V9]; field_simp; /-> ⊢ (16 * ((MvPolynomial.eval y) quartic * 16 - w * 4 ^ 2 * (A * 16 + w ^ 2) * (MvPolynomial.eval y) rho) + w ^ 2 * 4 * (A * 16 + w ^ 2) ^ 2 * 6) * 2 = 16 ^ 2 * (((MvPolynomial.eval y) quartic - w * 4 ^ 2 * A * (MvPolynomial.eval y) rho + w ^ 2 * 4 * A ^ 2 * 6) * 2 + w ^ 3 * 4 * 9 - w ^ 3 * (MvPolynomial.eval y) rho * 2) - w ^ 3 * 4 * (16 * (16 * 9 - w * A * 2 * 12) - w ^ 3 * 6 * 2) -/ ring

def dg : F6 ℕ := fun a b c x y z => a + b + c + x + y + z
lemma dg_sym : Sym6 dg := fun _ _ _ _ _ _ => by unfold dg; /-> ⊢ x✝⁴ + x✝⁵ + x✝³ + x✝¹ + x✝² + x✝ = x✝⁵ + x✝⁴ + x✝³ + x✝² + x✝¹ + x✝ ∧ x✝⁵ + x✝³ + x✝⁴ + x✝² + x✝ + x✝¹ = x✝⁵ + x✝⁴ + x✝³ + x✝² + x✝¹ + x✝ -/ omega
lemma good_sym : Sym6 Good := fun _ _ _ _ _ _ => by simp only [Good, Ok, eq_iff_iff]; /-> ⊢ (x✝⁴ ≤ x✝⁵ + x✝³ ∧ x✝⁵ ≤ x✝⁴ + x✝³ ∧ x✝³ ≤ x✝⁴ + x✝⁵ ↔ x✝⁵ ≤ x✝⁴ + x✝³ ∧ x✝⁴ ≤ x✝⁵ + x✝³ ∧ x✝³ ≤ x✝⁵ + x✝⁴) ∧ (x✝⁵ ≤ x✝³ + x✝⁴ ∧ x✝³ ≤ x✝⁵ + x✝⁴ ∧ x✝⁴ ≤ x✝⁵ + x✝³ ↔ x✝⁵ ≤ x✝⁴ + x✝³ ∧ x✝⁴ ≤ x✝⁵ + x✝³ ∧ x✝³ ≤ x✝⁵ + x✝⁴) -/ omega
def rp (m : ℕ) : Ix := (rep m 0, rep m 1, rep m 2, rep m 3, rep m 4, rep m 5)
lemma kind_eq : kind = srt sortedKind := rfl
lemma kind_spec {u m} (e : un kind u = m) (h : m < classes) :
    (un Good u ∧ un dg u < degree) ∧ ∀ β (f : F6 β), Sym6 f → un f (rp m) = un f u := by
  obtain ⟨v, h1, h2⟩ := srt_ex sortedKind u
  --> v : Ix;  h1 : un (srt sortedKind) u = un sortedKind v
  --> h2 : ∀ (β : Type) (f : F6 β), Sym6 f → un f v = un f u
  rw [kind_eq, h1] at e
  --> e : un sortedKind v = m
  rw [← h2 _ _ good_sym, ← h2 _ _ dg_sym]
  --> ⊢ (un Good v ∧ un dg v < degree) ∧ ∀ (β : Type) (f : F6 β), Sym6 f → un f (rp m) = un f u
  simp only [un, sortedKind] at e
  split_ifs at e with c1 c2 <;> try omega
  --> c1 : v.1 + v.2.1 + v.2.2.1 + v.2.2.2.1 + v.2.2.2.2.1 + v.2.2.2.2.2 < degree ∧ v.1 ≤ v.2.1 + v.2.2.1 ∧ v.2.1 ≤ v.1 + v.2.2.1 ∧ v.2.2.1 ≤ v.1 + v.2.1
  --> e : Numerics.member v.1 v.2.1 v.2.2.1 v.2.2.2.1 v.2.2.2.2.1 v.2.2.2.2.2 = m
  rw [e] at c2
  --> c2 : rep m 0 = v.1 ∧ rep m 1 = v.2.1 ∧ rep m 2 = v.2.2.1 ∧ rep m 3 = v.2.2.2.1 ∧ rep m 4 = v.2.2.2.2.1 ∧ rep m 5 = v.2.2.2.2.2
  rw [show rp m = v by simp only [rp, c2]]
  --> ⊢ (un Good v ∧ un dg v < degree) ∧ ∀ (β : Type) (f : F6 β), Sym6 f → un f v = un f u
  exact ⟨c1.symm, h2⟩
lemma low_cube {u N} (h : un dg u < N) : u ∈ cube N := by
  obtain ⟨a, b, c, x, y, z⟩ := u; simp only [un, dg] at h; /-> a b c x y z : ℕ;  h : a + b + c + x + y + z < N  ⊢ (a, b, c, x, y, z) ∈ cube N -/ exact mem_cube.2 (by omega)
lemma mass_eq (m) : mass m = ∑ u ∈ cube degree, if un kind u = m then un iw u else 0 := by
  rw [sum_cube, mass]; simp only [un, iw, inv1_eq, inv3_eq]
lemma sum_kind {N m} (hN : degree ≤ N) (h : m < classes) {F : F6 ℝ} (hF : Sym6 F) :
    ∑ u ∈ cube N, (if un kind u = m then un iw u * un F u else 0) = mass m * un F (rp m) := by
  rw [mass_eq, sum_mul]
  --> ⊢ … = ∑ i ∈ cube degree, (if un kind i = m then un iw i else 0) * un F (rp m)
  refine sum_congr_of_eq_on_inter (fun u _ k => if_neg fun e => k (low_cube (kind_spec e h).1.2))
    (fun u _ k => by rw [if_neg fun e => k (low_cube ((kind_spec e h).1.2.trans_le hN)), zero_mul]) fun u _ _ => ?_
  --> u : Ix;  x✝¹ : u ∈ cube N;  x✝ : u ∈ cube degree
  --> ⊢ (if un kind u = m then un iw u * un F u else 0) = (if un kind u = m then un iw u else 0) * un F (rp m)
  split_ifs with e
  --> e : un kind u = m  ⊢ un iw u * un F u = un iw u * un F (rp m)
  · rw [(kind_spec e h).2 _ _ hF]
  --> e : ¬un kind u = m  ⊢ 0 = 0 * un F (rp m)
  · rw [zero_mul]

/-- Apart from one direction, every symmetric state has energy at least `second`. -/
lemma second_level (H : Facts) : ∃ χ : R9, ∀ p ∈ S9, second * gi (p * p) - gi (χ * p) ^ 2 ≤ gi (p * Hp wide (V9 (bond ^ 2) wide) p) := by
  obtain ⟨⟨hw, -⟩, hshift, hall, ⟨hk, hprobe⟩, hpsd, htop, -⟩ := H
  --> hw : 0 < wide
  --> hshift : shift < 9 / 2 * wide - 12 * bond ^ 2 * (wide ^ 2 / 16) - 6 * (wide ^ 2 / 16) ^ 2
  --> hall : ∀ a < degree, ∀ b < degree, ∀ c < degree, ∀ x < degree, ∀ y < degree, ∀ z < degree, kind a b c x y z < classes ∨ ¬(a + b + c + x + y + z < degree ∧ a ≤ b + c ∧ b ≤ a + c ∧ c ≤ a + b)
  --> hk : probes ≤ classes;  hprobe : ∀ t < probes, height t + 2 < degree ∧ 0 < schur t t ∧ t ≤ 2401
  --> hpsd : Numerics.psd classes fun i j => ∑ t ∈ range probes, schur t i * scaled j t + direction i * direction j + if i = j then mass i * (2 * wide * ↑(height i) + shift - second) else 0
  --> htop : second < 2 * wide * ↑degree + shift
  have hS := sector9 (bond ^ 2) hw.ne'
  --> hS : Sector (V9 (bond ^ 2) wide) S9
  have hlow u (g : un Good u) (d : un dg u < degree) : un kind u < classes := by
    obtain ⟨a, b, c, x, y, z⟩ := u
    --> a b c x y z : ℕ;  g : un Good (a, b, c, x, y, z);  d : un dg (a, b, c, x, y, z) < degree
    --> ⊢ un kind (a, b, c, x, y, z) < classes
    obtain ⟨h1, h2, h3, h4, h5, h6⟩ := mem_cube.1 (low_cube d)
    --> h1 : a < degree;  h2 : b < degree;  h3 : c < degree;  h4 : x < degree;  h5 : y < degree
    --> h6 : z < degree
    exact (hall a h1 b h2 c h3 x h4 y h5 z h6).resolve_right (not_not.2 ⟨d, g⟩)
  have ex m : ∃ p ∈ S9, (m < classes → mom p = fun a b c x y z => if kind a b c x y z = m then 1 else 0) ∧ (¬m < classes → p = 0) := by
    by_cases h : m < classes
    swap; /-> h : ¬m < classes -/ · exact ⟨0, zero_mem _, by simp [h]⟩
    --> h : m < classes
    obtain ⟨p, hp, e⟩ := exists_state ((show Sym6 kind from srt_sym sortedKind).comp fun k => if k = m then (1 : ℝ) else 0) degree fun u e => by
      --> u : Ix;  e : un (fun i j k x y z => if kind i j k x y z = m then 1 else 0) u ≠ 0
      --> ⊢ un Good u ∧ u ∈ cube degree
      have := (kind_spec (ite_ne_right_iff.1 e).1 h).1
      --> this : un Good u ∧ un dg u < degree
      exact ⟨this.1, low_cube this.2⟩
    --> p : R9;  hp : p ∈ S9;  e : mom p = fun i j k x y z => if kind i j k x y z = m then 1 else 0
    exact ⟨p, hp, fun _ => e, by simp [h]⟩
  choose b hb hbm hb0 using ex
  --> b : ℕ → R9;  hb : ∀ (m : ℕ), b m ∈ S9
  --> hbm : ∀ m < classes, mom (b m) = fun a b c x y z => if kind a b c x y z = m then 1 else 0
  --> hb0 : ∀ (m : ℕ), ¬m < classes → b m = 0
  have ipb {t} (ht : t < classes) {q} (hq : q ∈ S9) : ip (b t) q = mass t * un (mom q) (rp t) := by
    obtain ⟨N, e, hN⟩ := ((parseval (hb t).1 q).and (Filter.eventually_ge_atTop degree)).exists
    --> N : ℕ;  e : (ip (b t)) q = ∑ i ∈ cube N, un iw i * (un (mom (b t)) i * un (mom q) i);  hN : degree ≤ N
    rw [e, ← sum_kind hN ht hq.2, hbm t ht]; /-> ⊢ ∑ i ∈ cube N, un iw i * (un (fun a b c x y z => if kind a b c x y z = t then 1 else 0) i * un (mom q) i) = ∑ u ∈ cube N, if un kind u = t then un iw u * un (mom q) u else 0 -/ exact sum_congr rfl fun u _ => by simp only [un]; /-> u : Ix;  x✝ : u ∈ cube N  ⊢ iw u.1 u.2.1 u.2.2.1 u.2.2.2.1 u.2.2.2.2.1 u.2.2.2.2.2 * ((if kind u.1 u.2.1 u.2.2.1 u.2.2.2.1 u.2.2.2.2.1 u.2.2.2.2.2 = t then 1 else 0) * mom q u.1 u.2.1 u.2.2.1 u.2.2.2.1 u.2.2.2.2.1 u.2.2.2.2.2) = if kind u.1 u.2.1 u.2.2.1 u.2.2.2.1 u.2.2.2.2.1 u.2.2.2.2.2 = t then iw u.1 u.2.1 u.2.2.1 u.2.2.2.1 u.2.2.2.2.1 u.2.2.2.2.2 * mom q u.1 u.2.1 u.2.2.1 u.2.2.2.1 u.2.2.2.2.1 u.2.2.2.2.2 else 0 -/ split_ifs <;> simp
  let W := Up wide (V9 (bond ^ 2) wide) - shift • 1
  have hW q : W * q = Hp wide (V9 (bond ^ 2) wide) q - wide • Nm q - shift • q := by simp [W, Hp_eq, sub_mul]
  obtain ⟨B, hB⟩ : ∃ B : R9 →ₗ[ℝ] R9 →ₗ[ℝ] ℝ, ∀ p q, B p q = ip p (W * q) := ⟨ip.compl₂ (LinearMap.mulLeft ℝ W), fun _ _ => rfl⟩
  have B0 p : 0 ≤ B p p := by
    rw [hB, ip_eq, mul_left_comm]
    --> ⊢ 0 ≤ (gi 1)⁻¹ * gi (W * (p * p))
    refine mul_nonneg (inv_pos.2 gi_one).le (gi_nonneg fun y => ?_)
    --> y : Fin 3 × Fin 3 → ℝ  ⊢ 0 ≤ (MvPolynomial.eval y) (W * (p * p))
    rw [map_mul, map_mul]; refine mul_nonneg ?_ (mul_self_nonneg _)
    --> ⊢ 0 ≤ (MvPolynomial.eval y) W
    simpa [W] using hshift.le.trans (Up_low _ hw.ne' y)
  clear_value W
  have row {t} (ht : t < classes) : mass t = 0 ∨ un Good (rp t) ∧ un kind (rp t) = t := by
    rw [or_iff_not_imp_left, mass_eq]; intro h
    --> h : ¬(∑ u ∈ cube degree, if un kind u = t then un iw u else 0) = 0
    --> ⊢ un Good (rp t) ∧ un kind (rp t) = t
    obtain ⟨u, -, e⟩ := exists_ne_zero_of_sum_ne_zero h
    --> u : Ix;  e : (if un kind u = t then un iw u else 0) ≠ 0
    have e := (ite_ne_right_iff.1 e).1
    --> e : un kind u = t
    obtain ⟨g, k⟩ := kind_spec e ht
    --> g : un Good u ∧ un dg u < degree;  k : ∀ (β : Type) (f : F6 β), Sym6 f → un f (rp t) = un f u
    exact ⟨k _ _ good_sym ▸ g.1, (k _ kind (srt_sym sortedKind)).trans e⟩
  have Bb {t} (ht : t < classes) {q} (hq : q ∈ S9) : B (b t) q
      = mass t * (un (Hop (bond ^ 2) wide (mom q)) (rp t) / (4 * wide ^ 2) - (2 * wide * height t + shift) * un (mom q) (rp t)) := by
    simp only [hB, hW, map_sub, map_smul, ipb ht hq, ipb ht (hS.num q hq), ipb ht (hS.ham wide hq)]
    --> ⊢ mass t * un (mom ((Hp wide (V9 (bond ^ 2) wide)) q)) (rp t) - wide • (mass t * un (mom (Nm q)) (rp t)) - shift • (mass t * un (mom q) (rp t)) = …
    rcases row ht with e | ⟨g, -⟩
    --> e : mass t = 0
    · simp [e]
    --> g : un Good (rp t)
    simp only [un, mom_Hp _ hw.ne' g, mom_Nm]; simp only [rp, height, smul_eq_mul]; ring
  refine ⟨∑ m ∈ range classes, (direction m / √(gi (1 : R9))) • un E0 (rp m), fun p hp => ?_⟩
  --> p : R9;  hp : p ∈ S9
  --> ⊢ second * gi (p * p) - gi ((∑ m ∈ range classes, (direction m / √(gi 1)) • un E0 (rp m)) * p) ^ 2 ≤ …
  obtain ⟨x, hx⟩ : ∃ x : ℕ → ℝ, ∀ m, un (mom p) (rp m) = x m := ⟨_, fun _ => rfl⟩
  have s1 := schur_bound B (fun p q => by rw [hB, hB, ip_eq, ip_eq, mul_left_comm, mul_comm p, mul_left_comm]) B0 (k := probes) (n := classes) b
    (fun t m => if m < classes then schur t m else 0) (fun t ht => by simpa only [if_pos (ht.trans_le hk)] using (hprobe t ht).2.1)
    (fun t ht m => by
      --> t : ℕ;  ht : t < probes;  m : ℕ
      --> ⊢ (if m < classes then schur t m else 0) = (B (b t)) (b m) - ∑ s ∈ range t, ((if t < classes then schur s t else 0) * if m < classes then schur s m else 0) / if s < classes then schur s s else 0
      have h7 := (hprobe t ht).2.2
      --> h7 : t ≤ 2401
      have ht := ht.trans_le hk
      --> ht : t < classes
      by_cases h : m < classes
      swap; · simp [h, hb0 m h]
      --> h : m < classes
      simp only [if_pos h, if_pos ht]
      --> ⊢ schur t m = (B (b t)) (b m) - ∑ x ∈ range t, schur x t * schur x m / if x < classes then schur x x else 0
      rw [schur, sum_base7 (fun s => schur s t * schur s m / schur s s) h7, Bb ht (hb m), hbm m h, moment]
      refine congrArg₂ _ ?_ (sum_congr rfl fun s hs => by rw [if_pos ((mem_range.1 hs).trans ht)])
      --> ⊢ mass t * (element m (rep t 0) (rep t 1) (rep t 2) (rep t 3) (rep t 4) (rep t 5) / (4 * wide ^ 2) - if t = m then 2 * wide * ↑(height t) + shift else 0) = mass t * (un (Hop (bond ^ 2) wide fun a b c x y z => if kind a b c x y z = m then 1 else 0) (rp t) / (4 * wide ^ 2) - (2 * wide * ↑(height t) + shift) * un (fun a b c x y z => if kind a b c x y z = m then 1 else 0) (rp t))
      rcases row ht with e | ⟨-, e⟩
      --> e : mass t = 0
      · simp only [e, zero_mul]
      --> e : un kind (rp t) = t
      simp only [un, rp] at e
      --> e : kind (rep t 0) (rep t 1) (rep t 2) (rep t 3) (rep t 4) (rep t 5) = t
      simp only [un, rp, e, element, Hop, pairOp, Numerics.lowMix, Numerics.lowSingle, mix_eq, radial_eq, single_eq, smul_eq_mul, mul_boole (t = m)]
      rfl)
    p x (fun t ht => by
      --> t : ℕ;  ht : t < probes  ⊢ (B (b t)) p = ∑ m ∈ range classes, x m * (B (b t)) (b m)
      have hq : ∑ m ∈ range classes, x m • b m ∈ S9 := sum_mem fun m _ => S9.smul_mem _ (hb m)
      have same u (d : un dg u < degree) : un (mom p) u = un (mom (∑ m ∈ range classes, x m • b m)) u := by
        by_cases g : un Good u
        swap; · simp [un_mom, E0_bad g]
        --> g : un Good u
        have k := hlow u g d
        --> k : un kind u < classes
        conv_rhs => rw [un_mom, map_sum]
        --> ⊢ un (mom p) u = ∑ x_1 ∈ range classes, (ip (un E0 u)) (x x_1 • b x_1)
        rw [sum_congr rfl (g := fun m => if un kind u = m then x m else 0) fun m hm => by rw [map_smul, ← un_mom, hbm m (mem_range.1 hm)]; /-> m : ℕ;  hm : m ∈ range classes  ⊢ x m • un (fun a b c x y z => if kind a b c x y z = m then 1 else 0) u = if un kind u = m then x m else 0 -/ exact mul_boole _ _,
          sum_ite_eq, if_pos (mem_range.2 k), ← hx, (kind_spec rfl k).2 _ _ hp.2]
      simp only [← smul_eq_mul, ← map_smul, ← map_sum]
      --> ⊢ (B (b t)) p = (B (b t)) (∑ x_1 ∈ range classes, x x_1 • b x_1)
      have d := (hprobe t ht).1
      --> d : height t + 2 < degree
      have ht := ht.trans_le hk
      --> ht : t < classes
      rw [Bb ht hp, Bb ht hq]
      --> ⊢ mass t * (un (Hop (bond ^ 2) wide (mom p)) (rp t) / (4 * wide ^ 2) - (2 * wide * ↑(height t) + shift) * un (mom p) (rp t)) = mass t * (un (Hop (bond ^ 2) wide (mom (∑ m ∈ range classes, x m • b m))) (rp t) / (4 * wide ^ 2) - (2 * wide * ↑(height t) + shift) * un (mom (∑ m ∈ range classes, x m • b m)) (rp t))
      rcases row ht with e | ⟨g, -⟩
      --> e : mass t = 0
      · simp only [e, zero_mul]
      --> g : un Good (rp t)
      rw [height] at d
      --> d : rep t 0 + rep t 1 + rep t 2 + rep t 3 + rep t 4 + rep t 5 + 2 < degree
      rw [same _ (by simp only [un, dg, rp]; /-> ⊢ rep t 0 + rep t 1 + rep t 2 + rep t 3 + rep t 4 + rep t 5 < degree -/ omega)]
      --> ⊢ mass t * (… - …) = mass t * (un (Hop (bond ^ 2) wide (mom (∑ m ∈ range classes, x m • b m))) (rp t) / (4 * wide ^ 2) - (2 * wide * ↑(height t) + shift) * un (mom (∑ m ∈ range classes, x m • b m)) (rp t))
      refine congrArg _ (congrArg₂ _ (congrArg₂ _ (Hop_congr _ _ g fun d _ g _ x y z _ h => ?_) rfl) rfl)
      --> hx : ∀ (m : ℕ), un (mom p) (rp m) = x✝³ m;  hq : ∑ m ∈ range classes, x✝³ m • b m ∈ S9
      --> same : ∀ (u : Ix), un dg u < degree → un (mom p) u = un (mom (∑ m ∈ range classes, x✝³ m • b m)) u
      --> d : ℕ;  x✝² : d < 3;  g : ℕ;  x✝¹ : g < 3;  x y z : ℕ
      --> x✝ : (rp t).2.2.2.1 + (rp t).2.2.2.2.1 + (rp t).2.2.2.2.2 + d + g ≤ x + y + z + 4
      --> h : x + y + z ≤ (rp t).2.2.2.1 + (rp t).2.2.2.2.1 + (rp t).2.2.2.2.2 + d + g  ⊢ (long)
      simp only [rp] at h ⊢
      --> h : x + y + z ≤ rep t 3 + rep t 4 + rep t 5 + d + g  ⊢ (long)
      refine ⟨?_, ?_, ?_⟩ <;> exact fun _ => same (_, _, _, _, _, _) (by simp only [un, dg]; omega))
  --> s1 : (∑ t ∈ range probes, (∑ m ∈ range classes, x m * if m < classes then schur t m else 0) ^ 2 / if t < classes then schur t t else 0) ≤ (B p) p
  have s2 : ∑ t ∈ range probes, (∑ m ∈ range classes, x m * schur t m) ^ 2 / schur t t ≤ B p p := by
    refine le_of_eq_of_le (sum_congr rfl fun t ht => ?_) s1
    --> t : ℕ;  ht : t ∈ range probes
    --> ⊢ … = (∑ m ∈ range classes, x m * if m < classes then schur t m else 0) ^ 2 / if t < classes then schur t t else 0
    rw [if_pos ((mem_range.1 ht).trans_le hk), sum_congr rfl fun m hm => ?_]; /-> m : ℕ;  hm : m ∈ range classes  ⊢ x m * schur t m = x m * if m < classes then schur t m else 0 -/ rw [if_pos (mem_range.1 hm)]
  have s3 : ∑ m ∈ range classes, mass m * (x m ^ 2 * (2 * wide * height m + shift - second)) ≤ ip p (wide • Nm p + (shift - second) • p) := by
    obtain ⟨N, e, hN⟩ := ((parseval hp.1 (wide • Nm p + (shift - second) • p)).and (Filter.eventually_ge_atTop degree)).exists
    --> N : ℕ
    --> e : (ip p) (wide • Nm p + (shift - second) • p) = ∑ i ∈ cube N, un iw i * (un (mom p) i * un (mom (wide • Nm p + (shift - second) • p)) i)
    --> hN : degree ≤ N
    let F : F6 ℝ := fun a b c x y z => mom p a b c x y z ^ 2 * (2 * wide * dg a b c x y z + shift - second)
    have hF : Sym6 F := fun a b c x y z => by simp only [F, hp.2 a b c x y z, dg_sym a b c x y z, and_self]
    rw [e, sum_congr rfl fun m hm => (sum_kind hN (mem_range.1 hm) hF).trans (by rw [← hx]; rfl) |>.symm, sum_comm]
    --> ⊢ (∑ y ∈ cube N, ∑ x ∈ range classes, if un kind y = x then un iw y * un F y else 0) ≤ ∑ i ∈ cube N, un iw i * (un (mom p) i * un (mom …) i)
    refine sum_le_sum fun u _ => ?_
    --> u : Ix;  x✝ : u ∈ cube N
    --> ⊢ (∑ x ∈ range classes, if un kind u = x then un iw u * un F u else 0) ≤ un iw u * (un (mom p) u * un … u)
    have : un (mom p) u * un (mom (wide • Nm p + (shift - second) • p)) u = un F u := by
      rw [un_mom (_ + _)]; simp only [map_add, map_smul, ← un_mom]; simp only [un, mom_Nm, F, dg, smul_eq_mul]; ring
    rw [this, sum_ite_eq]; split_ifs with k
    --> k : un kind u ∈ range classes  ⊢ un iw u * un F u ≤ un iw u * un F u
    · rfl
    --> k : un kind u ∉ range classes  ⊢ 0 ≤ un iw u * un F u
    refine mul_nonneg (iw_pos u).le ?_
    --> ⊢ 0 ≤ un F u
    by_cases g : un Good u
    swap; · simp [un, F, mom_bad g]
    --> g : un Good u
    have : (degree : ℝ) ≤ un dg u := Nat.cast_le.2 (not_lt.1 fun d => k (mem_range.2 (hlow u g d)))
    exact mul_nonneg (sq_nonneg _) (by linarith [mul_le_mul_of_nonneg_left this hw.le])
  have s4 : 0 ≤ ∑ t ∈ range probes, (∑ m ∈ range classes, x m * schur t m) ^ 2 / schur t t + (∑ m ∈ range classes, direction m * x m) ^ 2
      + ∑ m ∈ range classes, mass m * (x m ^ 2 * (2 * wide * height m + shift - second)) := by
    refine (hpsd x).trans_eq ?_
    --> ⊢ ∑ i ∈ range classes, ∑ j ∈ range classes, x i * (fun i j => ∑ t ∈ range probes, schur t i * scaled j t + direction i * direction j + if i = j then mass i * (2 * wide * ↑(height i) + shift - second) else 0) i j * x j = …
    simp only [mul_add (x _), add_mul _ _ (x _), sum_add_distrib]
    --> ⊢ ∑ x_1 ∈ range classes, ∑ x_2 ∈ range classes, (x x_1 * ∑ t ∈ range probes, schur t x_1 * scaled x_2 t) * x x_2 + ∑ x_1 ∈ range classes, ∑ x_2 ∈ range classes, x x_1 * (direction x_1 * direction x_2) * x x_2 + ∑ x_1 ∈ range classes, ∑ x_2 ∈ range classes, (x x_1 * if x_1 = x_2 then mass x_1 * (2 * wide * ↑(height x_1) + shift - second) else 0) * x x_2 = …
    refine congrArg₂ _ (congrArg₂ _ ?_ ?_) (sum_congr rfl fun i hi => by simp [mem_range.1 hi]; /-> i : ℕ;  hi : i ∈ range classes  ⊢ x i * (mass i * (2 * wide * ↑(height i) + shift - second)) * x i = mass i * (x i ^ 2 * (2 * wide * ↑(height i) + shift - second)) -/ ring)
    --> ⊢ ∑ x_1 ∈ range classes, ∑ x_2 ∈ range classes, (x x_1 * ∑ t ∈ range probes, schur t x_1 * scaled x_2 t) * x x_2 = ∑ t ∈ range probes, (∑ m ∈ range classes, x m * schur t m) ^ 2 / schur t t
    · simp only [sq, sum_mul_sum]; simp only [sum_div, mul_sum, sum_mul]
      --> ⊢ ∑ x_1 ∈ range classes, ∑ x_2 ∈ range classes, ∑ i ∈ range probes, x x_1 * (schur i x_1 * scaled x_2 i) * x x_2 = ∑ x_1 ∈ range probes, ∑ x_2 ∈ range classes, ∑ i ∈ range classes, x x_2 * schur x_1 x_2 * (x i * schur x_1 i) / schur x_1 x_1
      rw [sum_comm (s := range probes)]; refine sum_congr rfl fun i _ => sum_comm.trans (sum_congr rfl fun t _ => sum_congr rfl fun j _ => ?_)
      --> i : ℕ;  x✝² : i ∈ range classes;  t : ℕ;  x✝¹ : t ∈ range probes;  j : ℕ;  x✝ : j ∈ range classes
      --> ⊢ x i * (schur t i * scaled j t) * x j = x i * schur t i * (x j * schur t j) / schur t t
      rw [scaled]; /-> ⊢ x i * (schur t i * (schur t j / schur t t)) * x j = x i * schur t i * (x j * schur t j) / schur t t -/ ring
    --> ⊢ ∑ x_1 ∈ range classes, ∑ x_2 ∈ range classes, x x_1 * (direction x_1 * direction x_2) * x x_2 = (∑ m ∈ range classes, direction m * x m) ^ 2
    · rw [sq, sum_mul_sum]; /-> ⊢ … = ∑ i ∈ range classes, ∑ j ∈ range classes, direction i * x i * (direction j * x j) -/ exact sum_congr rfl fun i _ => sum_congr rfl fun j _ => by ring
  have s5 : ip (∑ m ∈ range classes, (direction m / √(gi (1 : R9))) • un E0 (rp m)) p = (∑ m ∈ range classes, direction m * x m) / √(gi (1 : R9)) := by
    simp only [map_sum, map_smul, LinearMap.sum_apply, LinearMap.smul_apply, ← un_mom, hx, sum_div, smul_eq_mul, div_mul_eq_mul_div]
  have c := gi_one (ι := Fin 3 × Fin 3)
  --> c : 0 < gi 1
  simp only [hB, hW, map_add, map_sub, map_smul, smul_eq_mul] at s2 s3
  --> s2 : … ≤ (ip p) ((Hp wide (V9 (bond ^ 2) wide)) p) - wide * (ip p) (Nm p) - shift * (ip p) p
  --> s3 : … ≤ wide * (ip p) (Nm p) + (shift - second) * (ip p) p
  rw [gi_ip, gi_ip, gi_ip, s5, mul_pow, div_pow, Real.sq_sqrt c.le, sq, mul_assoc, mul_div_cancel₀ _ c.ne']
  --> ⊢ second * (gi 1 * (ip p) p) - gi 1 * (∑ m ∈ range classes, direction m * x m) ^ 2 ≤ gi 1 * (ip p) ((Hp wide (V9 (bond ^ 2) wide)) p)
  linarith [mul_le_mul_of_nonneg_left s2 c.le, mul_le_mul_of_nonneg_left s3 c.le, mul_nonneg c.le s4]

/-- The moments of the trial state. -/
def trial : F6 ℝ := fun a b c x y z => coef (pos a b c x y z)
lemma trial_zero {a b c x y z} (h : size a b c ≤ x + y + z) : trial a b c x y z = 0 := by
  have k {i j k u v w} (e : max a (max b c) = i ∧ a + b + c - max a (max b c) - min a (min b c) = j ∧ min a (min b c) = k ∧ x + y + z = u + v + w) :
      place i j k u v w = 0 := by
    rw [size, e.2.1, e.1, e.2.2.1, e.2.2.2] at h
    --> h : shape i j k % 256 ≤ u + v + w
    clear e; exact if_neg (by omega)
  clear h
  refine if_pos ?_
  --> ⊢ pos a b c x y z = 0
  rw [pos]; /-> ⊢ (if b < a ∨ b = a ∧ y ≤ x then if c < b ∨ c = b ∧ z ≤ y then place a b c x y z else if c < a ∨ c = a ∧ z ≤ x then place a c b x z y else place c a b z x y else if c < a ∨ c = a ∧ z ≤ x then place b a c y x z else if c < b ∨ c = b ∧ z ≤ y then place b c a y z x else place c b a z y x) = 0 -/ split_ifs <;> exact k (by omega)
lemma size_spec (a b c) : size a b c = 0 ∨ (size a b c < 256 ∧ Ok a b c ∧ a < jmax ∧ b < jmax ∧ c < jmax) := by
  rw [size, shape, Ok]; split_ifs
  --> h✝ : max a (max b c) < jmax ∧ max a (max b c) ≤ a + b + c - max a (max b c) - min a (min b c) + min a (min b c) ∧ a + b + c - max a (max b c) - min a (min b c) ≤ max a (max b c) ∧ min a (min b c) ≤ a + b + c - max a (max b c) - min a (min b c)
  --> ⊢ Numerics.layout (max a (max b c)) (a + b + c - max a (max b c) - min a (min b c)) (min a (min b c)) % 256 = 0 ∨ Numerics.layout (max a (max b c)) (a + b + c - max a (max b c) - min a (min b c)) (min a (min b c)) % 256 < 256 ∧ (a ≤ b + c ∧ b ≤ a + c ∧ c ≤ a + b) ∧ a < jmax ∧ b < jmax ∧ c < jmax
  · right; /-> ⊢ Numerics.layout (max a (max b c)) (a + b + c - max a (max b c) - min a (min b c)) (min a (min b c)) % 256 < 256 ∧ (a ≤ b + c ∧ b ≤ a + c ∧ c ≤ a + b) ∧ a < jmax ∧ b < jmax ∧ c < jmax -/ omega
  --> h✝ : ¬(max a (max b c) < jmax ∧ max a (max b c) ≤ a + b + c - max a (max b c) - min a (min b c) + min a (min b c) ∧ a + b + c - max a (max b c) - min a (min b c) ≤ max a (max b c) ∧ min a (min b c) ≤ a + b + c - max a (max b c) - min a (min b c))
  --> ⊢ 0 % 256 = 0 ∨ 0 % 256 < 256 ∧ (a ≤ b + c ∧ b ≤ a + c ∧ c ≤ a + b) ∧ a < jmax ∧ b < jmax ∧ c < jmax
  · left; /-> ⊢ 0 % 256 = 0 -/ rfl
lemma pack_spec {d s : ℝ} {n : ℕ} (h : |pack d s - 2 * n| < 1) : pack d s - 2 * n = d ∧ s ≤ n * grain := by
  simp only [pack] at h ⊢
  --> h : |(if s ≤ ↑(Numerics.above (s / grain) 40 (2 ^ 40)) * grain ∧ |d| < 1 then d + 2 * ↑(Numerics.above (s / grain) 40 (2 ^ 40)) else -2) - 2 * ↑n| < 1
  --> ⊢ (if s ≤ ↑(Numerics.above (s / grain) 40 (2 ^ 40)) * grain ∧ |d| < 1 then d + 2 * ↑(Numerics.above (s / grain) 40 (2 ^ 40)) else -2) - 2 * ↑n = d ∧ s ≤ ↑n * grain
  generalize Numerics.above _ _ _ = m at *
  --> m : ℕ;  h : |(if s ≤ ↑m * grain ∧ |d| < 1 then d + 2 * ↑m else -2) - 2 * ↑n| < 1
  --> ⊢ (if s ≤ ↑m * grain ∧ |d| < 1 then d + 2 * ↑m else -2) - 2 * ↑n = d ∧ s ≤ ↑n * grain
  split_ifs at h ⊢ with c
  --> c : s ≤ ↑m * grain ∧ |d| < 1;  h : |d + 2 * ↑m - 2 * ↑n| < 1
  --> ⊢ d + 2 * ↑m - 2 * ↑n = d ∧ s ≤ ↑n * grain
  · have := abs_lt.1 h; have := abs_lt.1 c.2
    --> this✝ : -1 < d + 2 * ↑m - 2 * ↑n ∧ d + 2 * ↑m - 2 * ↑n < 1;  this : -1 < d ∧ d < 1
    obtain rfl : m = n := by
      have h1 : m < n + 1 := by rify; /-> ⊢ ↑m < ↑n + 1 -/ linarith
      have h2 : n < m + 1 := by rify; /-> ⊢ ↑n < ↑m + 1 -/ linarith
      omega
    --> ⊢ d + 2 * ↑m - 2 * ↑m = d ∧ s ≤ ↑m * grain
    exact ⟨by ring, c.1⟩
  --> c : ¬(s ≤ ↑m * grain ∧ |d| < 1);  h : |-2 - 2 * ↑n| < 1  ⊢ -2 - 2 * ↑n = d ∧ s ≤ ↑n * grain
  · linarith [abs_lt.1 h, n.cast_nonneg (α := ℝ)]

def planeSum (f g : F6 ℝ) (a b c x : ℕ) : ℝ := orbit a b c * (inv3 a b c * inv1 a x) *
  ∑ y ∈ range (planes a b c - x), inv1 b y * ∑ z ∈ range (planes a b c - x - y), inv1 c z * (f a b c x y z * g a b c x y z)
lemma plane_eq {a b c x} {r : F6 ℝ} (h : ∀ y z, r a b c x y z = Hop (bond ^ 2) tight trial a b c x y z - 4 * tight ^ 2 * guess * trial a b c x y z) :
    plane a b c x = pack (planeSum trial r a b c x) (planeSum r r a b c x) := by
  unfold plane
  extract_lets m ab ac bc aX aY bY bZ mid fY fZ al res w
  --> m : ℕ;  ab ac bc : ℕ → ℕ → ℝ;  aX : ℕ → ℕ → ℕ → ℕ → ℕ → ℝ;  aY : ℕ → ℕ → ℕ → ℕ → ℝ
  --> bY bZ : ℕ → ℕ → ℕ → ℝ;  mid : ℝ;  fY fZ al : ℕ → ℕ → ℕ → ℝ;  res : ℕ → ℕ → ℝ;  w : ℝ
  --> ⊢ pack (w * ∑ y ∈ range m, Numerics.inverse1 b y * ∑ z ∈ range (m - y), Numerics.inverse1 c z * (coef (pos a b c x y z) * res y z)) (w * ∑ y ∈ range m, Numerics.inverse1 b y * ∑ z ∈ range (m - y), Numerics.inverse1 c z * (res y z * res y z)) = …
  suffices e : ∀ y, ∀ z ∈ range (m - y), res y z = r a b c x y z by
    --> e : ∀ (y z : ℕ), z ∈ range (m - y) → res y z = r a b c x y z
    refine congrArg₂ pack ?_ ?_ <;> refine congrArg (w * ·) (sum_congr rfl fun y _ => congrArg (inv1 b y * ·) (sum_congr rfl fun z hz => ?_)) <;> rw [e y z hz] <;> rfl
  intro y z hz
  --> y z : ℕ;  hz : z ∈ range (m - y)
  rw [mem_range] at hz
  --> hz : z < m - y
  have r0 j n d : radial j n d 0 = 1 := rfl
  simp (disch := omega) only [res, fY, fZ, bY, bZ, if_pos]
  simp only [al, mid, aX, aY, ab, ac, bc, h, Hop, pairOp, trial, Numerics.own, mix_eq, radial_eq, single_eq, smul_eq_mul, sum_range_succ, sum_range_zero,
    r0, Nat.sub_zero, Nat.add_sub_cancel]
  ring

lemma trial_state (H : Facts) : ∃ φ ∈ S9, ∃ r, Hp tight (V9 (bond ^ 2) tight) φ = r + guess • φ ∧ ip φ φ = moment0 ∧ ip φ r = moment1 ∧ ip r r ≤ moment2 := by
  obtain ⟨⟨h1, h2⟩, -, -, -, -, -, hreach, hpart, -⟩ := H
  --> h1 : 0 < wide;  h2 : wide ≤ tight
  --> hreach : ∀ a < jmax + 1, ∀ b < jmax + 1, ∀ c < jmax + 1, ∀ d < 3, ∀ g < 3, ¬(a ≤ b + c ∧ b ≤ a ∧ c ≤ b) ∨ (size (a + 1 - d) (b + 1 - g) c = 0 ∨ size (a + 1 - d) (b + 1 - g) c + 4 ≤ planes a b c + d + g) ∧ (size (a + 1 - d) b (c + 1 - g) = 0 ∨ size (a + 1 - d) b (c + 1 - g) + 4 ≤ planes a b c + d + g) ∧ (size a (b + 1 - d) (c + 1 - g) = 0 ∨ size a (b + 1 - d) (c + 1 - g) + 4 ≤ planes a b c + d + g)
  --> hpart : ∀ a < jmax + 1, ∀ b < jmax + 1, ∀ c < jmax + 1, ∀ x < planes a b c, |part c b a x - 2 * ↑(grains (part c b a x))| < 1
  have hw := (h1.trans_le h2).ne'
  --> hw : tight ≠ 0
  obtain ⟨φ, hφ, hm⟩ := exists_state (m := trial) ((srt_sym place).comp coef) (jmax + 256) fun ⟨a, b, c, x, y, z⟩ e => by
    --> x✝ : Ix;  a b c x y z : ℕ;  e : un trial (a, b, c, x, y, z) ≠ 0
    --> ⊢ un Good (a, b, c, x, y, z) ∧ (a, b, c, x, y, z) ∈ cube (jmax + 256)
    have := mt (@trial_zero a b c x y z) e
    --> this : ¬size a b c ≤ x + y + z
    have := (size_spec a b c).resolve_left (by omega)
    --> this : size a b c < 256 ∧ Ok a b c ∧ a < jmax ∧ b < jmax ∧ c < jmax
    exact ⟨this.2.1, mem_cube.2 (by omega)⟩
  --> φ : R9;  hφ : φ ∈ S9;  hm : mom φ = trial
  obtain ⟨r, hr⟩ : ∃ r, r = (4 * tight ^ 2) • (Hp tight (V9 (bond ^ 2) tight) φ - guess • φ) := ⟨_, rfl⟩
  have rS : r ∈ S9 := hr ▸ S9.smul_mem _ (sub_mem ((sector9 _ hw).ham _ hφ) (S9.smul_mem _ hφ))
  have mr {a b c} (g : Ok a b c) x y z : mom r a b c x y z = Hop (bond ^ 2) tight trial a b c x y z - 4 * tight ^ 2 * guess * trial a b c x y z := by
    rw [hr, mom, map_smul, map_sub, map_smul, ← mom, ← mom, mom_Hp _ hw g, hm]; simp only [smul_eq_mul]; /-> ⊢ 4 * tight ^ 2 * (… / (4 * tight ^ 2) - guess * trial a b c x y z) = Hop (bond ^ 2) tight trial a b c x y z - … -/ field_simp
  have out a b c x y z (s1 : b ≤ a) (s2 : c ≤ b) (o : jmax + 1 ≤ a ∨ planes a b c ≤ x + y + z) : mom φ a b c x y z = 0 ∧ mom r a b c x y z = 0 := by
    by_cases k : Ok a b c
    swap; /-> k : ¬Ok a b c -/ · exact ⟨mom_bad k .., mom_bad k ..⟩
    --> k : Ok a b c
    have near d (hd : d < 3) g (hg : g < 3) n (hn : x + y + z + d + g ≤ n + 4) :
        size (a + 1 - d) (b + 1 - g) c ≤ n ∧ size (a + 1 - d) b (c + 1 - g) ≤ n ∧ size a (b + 1 - d) (c + 1 - g) ≤ n := by
      rcases lt_or_ge a (jmax + 1) with l | l
      --> l : a < jmax + 1
      · have := (hreach a l b (by omega) c (by omega) d hd g hg).resolve_left (not_not.2 ⟨k.1, s1, s2⟩); /-> this : (size (a + 1 - d) (b + 1 - g) c = 0 ∨ size (a + 1 - d) (b + 1 - g) c + 4 ≤ planes a b c + d + g) ∧ (size (a + 1 - d) b (c + 1 - g) = 0 ∨ size (a + 1 - d) b (c + 1 - g) + 4 ≤ planes a b c + d + g) ∧ (size a (b + 1 - d) (c + 1 - g) = 0 ∨ size a (b + 1 - d) (c + 1 - g) + 4 ≤ planes a b c + d + g) -/ omega
      --> l : jmax + 1 ≤ a
      · refine ⟨?_, ?_, ?_⟩ <;> exact ((size_spec _ _ _).resolve_right fun e => by have := e.2.2.1; omega).trans_le n.zero_le
    have z0 : trial a b c x y z = 0 := trial_zero (near 1 (by omega) 1 (by omega) _ (by omega)).1
    rw [hm, mr k, z0, Hop_congr _ _ (f' := 0) k fun d hd g hg _ _ _ h _ =>
      have := near d hd g hg _ h; ⟨fun _ => trial_zero this.1, fun _ => trial_zero this.2.1, fun _ => trial_zero this.2.2⟩]
    --> ⊢ 0 = 0 ∧ Hop (bond ^ 2) tight 0 a b c x y z - 4 * tight ^ 2 * guess * 0 = 0
    simp [Hop, pairOp]
  have each a (ha : a ∈ range (jmax + 1)) b (hb : b ∈ range (jmax + 1)) c (hc : c ∈ range (jmax + 1)) x (hx : x ∈ range (planes a b c)) :
      part c b a x - 2 * grains (part c b a x) = planeSum (mom φ) (mom r) a b c x ∧ planeSum (mom r) (mom r) a b c x ≤ grains (part c b a x) * grain := by
    rw [mem_range] at ha hb hc hx
    --> ha : a < jmax + 1;  hb : b < jmax + 1;  hc : c < jmax + 1;  hx : x < planes a b c
    have h := hpart a ha b hb c hc x hx
    --> h : |part c b a x - 2 * ↑(grains (part c b a x))| < 1
    have g : Ok a b c := by rw [planes] at hx; rw [Ok]; /-> hx : x < if a ≤ b + c ∧ b ≤ a ∧ c ≤ b then Numerics.reach a b c else 0  ⊢ a ≤ b + c ∧ b ≤ a + c ∧ c ≤ a + b -/ split_ifs at hx <;> omega
    generalize grains (part c b a x) = n at h ⊢
    --> n : ℕ;  h : |part c b a x - 2 * ↑n| < 1
    --> ⊢ part c b a x - 2 * ↑n = planeSum (mom φ) (mom r) a b c x ∧ planeSum (mom r) (mom r) a b c x ≤ ↑n * grain
    rw [part, if_pos hx, plane_eq (mr g x)] at h ⊢
    --> h : |pack (planeSum trial (mom r) a b c x) (planeSum (mom r) (mom r) a b c x) - 2 * ↑n| < 1
    --> ⊢ pack (planeSum trial (mom r) a b c x) (planeSum (mom r) (mom r) a b c x) - 2 * ↑n = planeSum (mom φ) (mom r) a b c x ∧ …
    rw [hm]; /-> ⊢ … = planeSum trial (mom r) a b c x ∧ … -/ exact pack_spec h
  refine ⟨φ, hφ, (4 * tight ^ 2)⁻¹ • r, by rw [hr, inv_smul_smul₀ (by positivity), sub_add_cancel], ?_, ?_, ?_⟩
  --> ⊢ (ip φ) φ = moment0
  · rw [ip_blocks hφ hφ (jmax + 1) planes fun a b c x y z s t o => (out a b c x y z s t o).1, hm, moment0]
    simp only [weight, orbit, trial, inv1_eq, inv3_eq]
  --> ⊢ (ip φ) ((4 * tight ^ 2)⁻¹ • r) = moment1
  · rw [map_smul, smul_eq_mul, inv_mul_eq_div, ip_blocks hφ rS (jmax + 1) planes fun a b c x y z s t o => (out a b c x y z s t o).2, moment1]
    exact congrArg (· / _) (sum_congr rfl fun a ha => sum_congr rfl fun b hb => sum_congr rfl fun c hc => sum_congr rfl fun x hx => (each a ha b hb c hc x hx).1.symm)
  --> ⊢ (ip ((4 * tight ^ 2)⁻¹ • r)) ((4 * tight ^ 2)⁻¹ • r) ≤ moment2
  · simp only [map_smul, LinearMap.smul_apply, smul_eq_mul]
    --> ⊢ (4 * tight ^ 2)⁻¹ * ((4 * tight ^ 2)⁻¹ * (ip r) r) ≤ moment2
    rw [← mul_assoc, ← sq, inv_pow, inv_mul_eq_div, ip_blocks rS rS (jmax + 1) planes fun a b c x y z s t o => (out a b c x y z s t o).2, moment2]
    exact div_le_div_of_nonneg_right (sum_le_sum fun a ha => sum_le_sum fun b hb => sum_le_sum fun c hc => sum_le_sum fun x hx => (each a ha b hb c hc x hx).2) (sq_nonneg _)

theorem bounds (H : Facts) {L U : ℝ} (hb : bondLength = bond) (hL : L = lowerBound) (hU : U = upperBound) : Claim L ∧ ¬Claim U := by
  obtain ⟨χ, gap⟩ := second_level H
  --> χ : R9
  --> gap : ∀ p ∈ S9, second * gi (p * p) - gi (χ * p) ^ 2 ≤ gi (p * (Hp wide (V9 (bond ^ 2) wide)) p)
  obtain ⟨φ, hφ, r, hr, m0, m1, m2⟩ := trial_state H
  --> φ : R9;  hφ : φ ∈ S9;  r : Pl (Fin 3 × Fin 3)
  --> hr : (Hp tight (V9 (bond ^ 2) tight)) φ = r + guess • φ;  m0 : (ip φ) φ = moment0
  --> m1 : (ip φ) r = moment1;  m2 : (ip r) r ≤ moment2
  obtain ⟨⟨hw, h2⟩, -, -, -, -, -, -, -, ⟨hlt, low⟩, up, -⟩ := H
  --> hw : 0 < wide;  h2 : wide ≤ tight;  hlt : lowerBound < second
  --> low : moment2 + (2 * guess - lowerBound - second) * moment1 < (guess - lowerBound) * (second - guess) * moment0
  --> up : moment1 < (upperBound - guess) * moment0
  have hv := hw.trans_le h2
  --> hv : 0 < tight
  have c := gi_one (ι := Fin 3 × Fin 3)
  --> c : 0 < gi 1
  simp only [Claim, hb, hL, hU]
  --> ⊢ EnergyAtLeast particles (fun x => 1) (pairSum fun r => (r ^ 2 - bond ^ 2) ^ 2) lowerBound ∧ ¬EnergyAtLeast particles (fun x => 1) (pairSum fun r => (r ^ 2 - bond ^ 2) ^ 2) upperBound
  constructor
  --> ⊢ EnergyAtLeast particles (fun x => 1) (pairSum fun r => (r ^ 2 - bond ^ 2) ^ 2) lowerBound
  · obtain ⟨t, ht, e⟩ : ∃ t : ℝ, 1 ≤ t ∧ wide * t ^ 2 = tight :=
      ⟨√(tight / wide), Real.one_le_sqrt.2 ((one_le_div hw).2 h2), by rw [Real.sq_sqrt (by positivity)]; /-> ⊢ wide * (tight / wide) = tight -/ field_simp⟩
    have hV : V9 (bond ^ 2) wide = scale t (V9 (bond ^ 2) tight) := MvPolynomial.funext fun y => by
      --> y : Fin 3 × Fin 3 → ℝ
      --> ⊢ (MvPolynomial.eval y) (V9 (bond ^ 2) wide) = (MvPolynomial.eval y) ((scale t) (V9 (bond ^ 2) tight))
      rw [eval_scale, eval_V9 _ hw.ne', eval_V9 _ hv.ne', ← e]
      --> ⊢ ∑ a, (((∑ k, (y (a, k) + y (a + 1, k)) ^ 2) / (2 * wide) - bond ^ 2) ^ 2 + ((∑ k, (y (a, k) - y (a + 1, k)) ^ 2) / (2 * wide) - bond ^ 2) ^ 2) = ∑ a, (((∑ k, ((t • y) (a, k) + (t • y) (a + 1, k)) ^ 2) / (2 * (wide * t ^ 2)) - bond ^ 2) ^ 2 + ((∑ k, ((t • y) (a, k) - (t • y) (a + 1, k)) ^ 2) / (2 * (wide * t ^ 2)) - bond ^ 2) ^ 2)
      simp only [Pi.smul_apply, smul_eq_mul, ← mul_add, ← mul_sub, mul_pow, ← mul_sum]
      --> ⊢ … = ∑ x, (((t ^ 2 * ∑ i, (y (x, i) + y (x + 1, i)) ^ 2) / (2 * (wide * t ^ 2)) - bond ^ 2) ^ 2 + ((t ^ 2 * ∑ i, (y (x, i) - y (x + 1, i)) ^ 2) / (2 * (wide * t ^ 2)) - bond ^ 2) ^ 2)
      exact sum_congr rfl fun _ _ => by field_simp
    have hS := sector9 (bond ^ 2) hw.ne'
    --> hS : Sector (V9 (bond ^ 2) wide) S9
    refine (energy_iff hw _ (eval_V9 _ hw.ne') _).2 (hS.everywhere hw (fun y => (neg_neg _).trans_le (Up_low _ hw.ne' y)) fun p hp => ?_)
    --> p : Pl (Fin 3 × Fin 3);  hp : p ∈ S9
    --> ⊢ lowerBound * gi (p * p) ≤ gi (p * (Hp wide (V9 (bond ^ 2) wide)) p)
    rw [hV] at hS gap ⊢
    --> gap : ∀ p ∈ S9, second * gi (p * p) - gi (χ * p) ^ 2 ≤ gi (p * (Hp wide ((scale t) (V9 (bond ^ 2) tight))) p)
    --> hS : Sector ((scale t) (V9 (bond ^ 2) tight)) S9
    --> ⊢ lowerBound * gi (p * p) ≤ gi (p * (Hp wide ((scale t) (V9 (bond ^ 2) tight))) p)
    refine hS.temple ht hφ gap hlt rfl ?_ hp
    --> ⊢ gi (((Hp (wide * t ^ 2) (V9 (bond ^ 2) tight)) φ - second • φ) * ((Hp (wide * t ^ 2) (V9 (bond ^ 2) tight)) φ - second • φ)) + (second - lowerBound) * gi (φ * ((Hp (wide * t ^ 2) (V9 (bond ^ 2) tight)) φ - second • φ)) < 0
    rw [e, hr, gi_ip, gi_ip, mul_left_comm, ← mul_add]
    --> ⊢ gi 1 * ((ip (r + guess • φ - second • φ)) (r + guess • φ - second • φ) + (second - lowerBound) * (ip φ) (r + guess • φ - second • φ)) < 0
    refine mul_neg_of_pos_of_neg c ?_
    --> ⊢ (ip (r + guess • φ - second • φ)) (r + guess • φ - second • φ) + (second - lowerBound) * (ip φ) (r + guess • φ - second • φ) < 0
    simp only [map_add, map_sub, map_smul, LinearMap.add_apply, LinearMap.sub_apply, LinearMap.smul_apply, smul_eq_mul, ip_comm r φ, m0, m1]
    --> ⊢ (ip r) r + guess * moment1 - second * moment1 + guess * (moment1 + guess * moment0 - second * moment0) - second * (moment1 + guess * moment0 - second * moment0) + (second - lowerBound) * (moment1 + guess * moment0 - second * moment0) < 0
    linarith
  --> ⊢ ¬EnergyAtLeast particles (fun x => 1) (pairSum fun r => (r ^ 2 - bond ^ 2) ^ 2) upperBound
  · intro h
    --> h : EnergyAtLeast particles (fun x => 1) (pairSum fun r => (r ^ 2 - bond ^ 2) ^ 2) upperBound
    --> ⊢ False
    have := (energy_iff hv _ (eval_V9 _ hv.ne') _).1 h (ev φ)
    --> this : upperBound * In (ev φ * ev φ) ≤ In (ev φ * (Ht tight (V9 (bond ^ 2) tight)) (ev φ))
    rw [← ev_Hp, ← map_mul, ← map_mul, ← gi_eq, ← gi_eq, hr, gi_ip, gi_ip, map_add, map_smul, m0, m1, smul_eq_mul] at this
    --> this : upperBound * (gi 1 * moment0) ≤ gi 1 * (moment1 + guess * moment0)
    linarith [mul_lt_mul_of_pos_left up c]

end Boot
end

theorem main : Facts → Claim (13.7220044227932601896053223344231456193329352284747913702719633927456508156594155055970444910725986903) ∧ ¬Claim (13.7220044227932601896053223344231456193329352284747913702719633927456508156594155055970444910725987300) :=
  fun H => Boot.bounds H (by unfold bondLength Numerics.bond; norm_num) (by unfold Numerics.lowerBound; rfl) (by unfold Numerics.upperBound; rfl)
```
